# Energy of the icosahedral cluster Ar₁₃: bounds proved in Lean

## Problem

I want rigorous lower and upper bounds on the ground-state energy of the icosahedral cluster Ar₁₃, in hartree. It has 234 electrons, whose total spin is free. The Hamiltonian is the nonrelativistic Coulomb one, with fixed point nuclei, and the energy includes their repulsion. The Lean file below gives their positions in bohr.

## Result

The exact value is between -7170.8696 and -6845.3199. The bounds differ by 4.5% of the size of the lower one.

## The claim in Lean 4

```lean
import Mathlib

open MeasureTheory

abbrev Space := EuclideanSpace ℝ (Fin 3)

/-- `N` quantum particles: their masses, their potential energy, and a condition on their wave function. -/
structure Particles (N : ℕ) where
  mass : Fin N → ℝ
  potential : (Fin N → Space) → ℝ
  Allowed : ((Fin N → Space) → ℝ) → Prop

def Particles.IsState {N : ℕ} (S : Particles N) (ψ : (Fin N → Space) → ℝ) : Prop :=
  ContDiff ℝ (⊤ : ℕ∞) ψ ∧ HasCompactSupport ψ ∧ S.Allowed ψ ∧ ∫ x, ψ x ^ 2 = 1

noncomputable def kinetic {N : ℕ} (mass : Fin N → ℝ) (ψ : (Fin N → Space) → ℝ)
    (x : Fin N → Space) : ℝ :=
  ∑ i, ∑ k, fderiv ℝ ψ x (Pi.single i (EuclideanSpace.single k 1)) ^ 2 / (2 * mass i)

noncomputable def Particles.energy {N : ℕ} (S : Particles N) (ψ : (Fin N → Space) → ℝ) : ℝ :=
  ∫ x, (kinetic S.mass ψ x + S.potential x * ψ x ^ 2)

noncomputable def Particles.groundEnergy {N : ℕ} (S : Particles N) : ℝ :=
  sInf (S.energy '' {ψ | S.IsState ψ})

/-- The Pauli principle for electrons, of which the first `up` have spin up and the rest spin down. -/
def Pauli {N : ℕ} (up : ℕ) (ψ : (Fin N → Space) → ℝ) : Prop :=
  ∀ i j : Fin N, i ≠ j → (i.val < up ↔ j.val < up) → ∀ x, ψ (x ∘ Equiv.swap i j) = -ψ x

/-- The Coulomb energy of electrons at `x`, among nuclei given as (charge, position). -/
noncomputable def coulomb {N : ℕ} (nuclei : List (ℝ × Space)) (x : Fin N → Space) : ℝ :=
  ∑ i, ((∑ j ∈ Finset.Iio i, 1 / ‖x i - x j‖) - (nuclei.map fun n => n.1 / ‖x i - n.2‖).sum)

/-- The Coulomb repulsion of the nuclei, with each pair counted once. -/
noncomputable def nuclearRepulsion : List (ℝ × Space) → ℝ
  | [] => 0
  | n :: rest => (rest.map fun m => n.1 * m.1 / ‖n.2 - m.2‖).sum + nuclearRepulsion rest

/-- `N` electrons, `up` of them with spin up, among fixed nuclei. -/
noncomputable def molecule (N up : ℕ) (nuclei : List (ℝ × Space)) : Particles N where
  mass _ := 1
  potential x := coulomb nuclei x + nuclearRepulsion nuclei
  Allowed := Pauli up

/-- The same particles, with a further condition on their wave function. -/
def Particles.restrict {N : ℕ} (S : Particles N) (P : ((Fin N → Space) → ℝ) → Prop) : Particles N :=
  { S with Allowed := fun ψ => S.Allowed ψ ∧ P ψ }

/-- The same particles, with `V` added to their potential energy. -/
def Particles.perturb {N : ℕ} (S : Particles N) (V : (Fin N → Space) → ℝ) : Particles N :=
  { S with potential := fun x => S.potential x + V x }

/-- The energy levels, by the min-max principle. They are counted from 0, with multiplicity. -/
noncomputable def Particles.level {N : ℕ} (S : Particles N) (k : ℕ) : ℝ :=
  sInf {E | ∃ ψ : Fin (k + 1) → (Fin N → Space) → ℝ, ∀ c : Fin (k + 1) → ℝ, ∑ a, c a ^ 2 = 1 →
    S.IsState (∑ a, c a • ψ a) ∧ S.energy (∑ a, c a • ψ a) ≤ E}

noncomputable def mean {N : ℕ} (f ψ : (Fin N → Space) → ℝ) : ℝ :=
  ∫ x, f x * ψ x ^ 2

/-- The value of `A` in the ground state, or its least value if there are several: the lower limit of
`A ψ` as the energy of `ψ` tends to the lowest. -/
noncomputable def Particles.groundValue {N : ℕ} (S : Particles N) (A : ((Fin N → Space) → ℝ) → ℝ) : ℝ :=
  sSup {a | ∃ ε > 0, ∀ ψ, S.IsState ψ → S.energy ψ ≤ S.groundEnergy + ε → a ≤ A ψ}

noncomputable def nuclei : List (ℝ × Space) :=
  [(18, !₂[0, 0, 0]), (18, !₂[-6.04, 0, -3.733]), (18, !₂[0, 3.733, -6.04]),
   (18, !₂[0, -3.733, 6.04]), (18, !₂[6.04, 0, 3.733]), (18, !₂[0, 3.733, 6.04]),
   (18, !₂[-3.733, 6.04, 0]), (18, !₂[3.733, -6.04, 0]), (18, !₂[0, -3.733, -6.04]),
   (18, !₂[6.04, 0, -3.733]), (18, !₂[3.733, 6.04, 0]), (18, !₂[-3.733, -6.04, 0]),
   (18, !₂[-6.04, 0, 3.733])]

noncomputable def quantity : ℝ :=
  (molecule 234 117 nuclei).groundEnergy

def Claim (bound : ℝ) : Prop :=
  bound ≤ quantity
```

## Numerical facts

These assertions were checked in ball arithmetic. The proof assumes them, as the proposition `Facts` about exact real numbers, with their definitions in the namespace `Numerics`. A body of `...` stands for an array in the certificate.

```python
bits = 432
def ga(i: Nat) -> Real: ...
def gw(i: Nat) -> Real: ...
def lc(i: Nat, j: Nat) -> Real: ...
def lb(i: Nat, j: Nat) -> Real: ...
def sz(i: Nat, j: Nat) -> Real: ...
def sc(i: Nat, j: Nat) -> Real: ...
def ph(i: Nat, j: Nat, k: Nat) -> Real: ...
def mesh(i: Nat) -> Real: ...
def raw(i: Nat, j: Nat, k: Nat) -> Real: ...
def px(i: Nat) -> Real:
    return 0.0 if i==0 else -6.04 if i==1 else 0.0 if i==2 else 0.0 if i==3 else 6.04 if i==4 else 0.0 if i==5 else -3.733 if i==6 else 3.733 if i==7 else 0.0 if i==8 else 6.04 if i==9 else 3.733 if i==10 else -3.733 if i==11 else -6.04 if i==12 else 0
def py(i: Nat) -> Real:
    return 0.0 if i==0 else 0.0 if i==1 else 3.733 if i==2 else -3.733 if i==3 else 0.0 if i==4 else 3.733 if i==5 else 6.04 if i==6 else -6.04 if i==7 else -3.733 if i==8 else 0.0 if i==9 else 6.04 if i==10 else -6.04 if i==11 else 0.0 if i==12 else 0
def pz(i: Nat) -> Real:
    return 0.0 if i==0 else -3.733 if i==1 else -6.04 if i==2 else 6.04 if i==3 else 3.733 if i==4 else 6.04 if i==5 else 0.0 if i==6 else 0.0 if i==7 else -6.04 if i==8 else -3.733 if i==9 else 0.0 if i==10 else 0.0 if i==11 else 3.733 if i==12 else 0
def dd(A: Nat, B: Nat) -> Real:
    return (px(A)-px(B))**2+(py(A)-py(B))**2+(pz(A)-pz(B))**2
def gs(a: Real, r: Real) -> Real:
    return exp(-a*r**2)
def gv(a: Real) -> Real:
    return sqrt(pi/a)**3
@table(53)
def kw(k: Nat) -> Real:
    return gw(k)*gv(ga(k)+ga(k))
def ker(r: Real) -> Real:
    return sum(2*kw(k)*gs(ga(k)/2,r) for k in range(53))
def kr(i: Nat) -> Real:
    return 0 if i==0 else 0.001*exp(real(i)*0.000009)
assert all(0<ga(k) and 0<gw(k) for k in range(53))
assert all(all(0<=lc(k,i) and 0<lb(k,i) for i in range(5)) for k in range(42))
assert all(all(0<sc(k,j) and 0<=sz(k,j) and sz(k,j)<=sz(k,j+1) and sz(k,j+1)<=3.55 for j in range(120)) for k in range(11))
assert all(kr(i+1)*ker(kr(i))<=1 for i in range(2700000))
assert sum(2*kw(k)/(ga(k)/2) for k in range(53))<=kr(2700000)
@table(42,5)
def LA(k: Nat, i: Nat) -> Real:
    return 2*gw(k)*lc(k,i)*gv(ga(k)+lb(k,i))
@table(42,5)
def LB(k: Nat, i: Nat) -> Real:
    return ga(k)*lb(k,i)/(ga(k)+lb(k,i))
def UL(r: Real) -> Real:
    return sum(sum(LA(k,i)*gs(LB(k,i),r) for i in range(5)) for k in range(42))
def tau(r: Real) -> Real:
    return 0.00006+0.0235*exp(-2.35*(r-3.55))
def tr(i: Nat) -> Real:
    return 3.55*400000/(400000-real(i))
assert all(18/tr(i)<=UL(tr(i+1))+tau(tr(i+1)) for i in range(399999))
def PP(a: Real, r: Real, s: Real, d: Real) -> Real:
    return gs(a,d)*((d-r)**2-s**2+1/a)/(2*a)+r*sqrt(pi)/sqrt(a)/(2*a)*erf(sqrt(a)*d)
def PQ(r: Real, s: Real, d: Real) -> Real:
    return (s**2-r**2)*d**2/2+2*r*d**3/3-d**4/4
def PF(a: Real, e: Real, r: Real, s: Real, d: Real) -> Real:
    return PP(a,r,s,d)-PP(a,r,s,max(-e,min(d,e)))+gs(a,e)*PQ(r,s,max(-e,min(d,e)))
def BI(a: Real, e: Real, r: Real, s: Real) -> Real:
    return pi/r*(PF(a,e,r,s,r+s)-PF(a,e,r,s,r-s))
def ed(a: Real, c: Real) -> Real:
    return sqrt(-log(c)/a) if c<1 else 0
def BH(a: Real, c: Real, r: Real, s: Real) -> Real:
    return 2*c*BI(a,ed(a,c),r,s)-BI(2*a,ed(a,c),r,s)
def US(r: Real) -> Real:
    return sum(sum(gw(42+k)*(BH(ga(42+k),sc(k,j),r,sz(k,j+1))-BH(ga(42+k),sc(k,j),r,sz(k,j))) for j in range(120)) for k in range(11))
def sv(k: Nat, j: Nat) -> Real:
    return 4*pi/3*(sz(k,j+1)**3-sz(k,j)**3)
def cur(a: Real, r: Real) -> Real:
    return 3*a*gs(a/2,r)
def UM(r: Real) -> Real:
    return sum(sum(LA(k,i)*cur(LB(k,i),r) for i in range(5)) for k in range(42))+sum(sum(gw(42+k)*(sv(k,j)*(2*sc(k,j)*cur(ga(42+k),max(0,r-sz(k,j+1))))) for j in range(120)) for k in range(11))
def rr(i: Nat) -> Real:
    return mesh(i) if i<2500 else 3.55
@table(2500)
def hh(i: Nat) -> Real:
    return rr(i+1)-rr(i)
def mid(i: Nat) -> Real:
    return (rr(i)+rr(i+1))/2
def aa(m: Nat, k: Nat) -> Real:
    return ga(42+k) if m==0 else 2*ga(42+k)
@table(2501,11,121,2)
def E1(i: Nat, k: Nat, j: Nat, m: Nat) -> Real:
    return erf(sqrt(aa(m,k))*(rr(i)+sz(k,j)))
@table(2501,11,121,2)
def E2(i: Nat, k: Nat, j: Nat, m: Nat) -> Real:
    return erf(sqrt(aa(m,k))*(rr(i)-sz(k,j)))
@table(11,120)
def E0(k: Nat, j: Nat) -> Real:
    return ed(ga(42+k),sc(k,j))
@table(11,120,2)
def E3(k: Nat, j: Nat, m: Nat) -> Real:
    return erf(sqrt(aa(m,k))*(-E0(k,j)))
@table(11,120,2)
def E4(k: Nat, j: Nat, m: Nat) -> Real:
    return erf(sqrt(aa(m,k))*(E0(k,j)))
def PP2(a: Real, r: Real, s: Real, d: Real, E: Real) -> Real:
    return gs(a,d)*((d-r)**2-s**2+1/a)/(2*a)+r*sqrt(pi)/sqrt(a)/(2*a)*E
def PF2(a: Real, e: Real, r: Real, s: Real, d: Real, E: Real, F: Real, G: Real) -> Real:
    return PP2(a,r,s,d,E)-PP2(a,r,s,-e,F)+gs(a,e)*PQ(r,s,-e) if d< -e else gs(a,e)*PQ(r,s,d) if d<e else PP2(a,r,s,d,E)-PP2(a,r,s,e,G)+gs(a,e)*PQ(r,s,e)
def BI2(i: Nat, k: Nat, j: Nat, n: Nat, m: Nat) -> Real:
    return pi/rr(i)*(PF2(aa(m,k),E0(k,j),rr(i),sz(k,n),rr(i)+sz(k,n),E1(i,k,n,m),E3(k,j,m),E4(k,j,m))-PF2(aa(m,k),E0(k,j),rr(i),sz(k,n),rr(i)-sz(k,n),E2(i,k,n,m),E3(k,j,m),E4(k,j,m)))
def US2(i: Nat) -> Real:
    return sum(sum(gw(42+k)*((2*sc(k,j)*BI2(i,k,j,j+1,0)-BI2(i,k,j,j+1,1))-(2*sc(k,j)*BI2(i,k,j,j,0)-BI2(i,k,j,j,1))) for j in range(120)) for k in range(11))
@table(2501)
def VV(i: Nat) -> Real:
    return UL(rr(i))+US2(i)-18/rr(i)
@table(2500)
def VC(i: Nat) -> Real:
    return (VV(i)+VV(i+1))/2-UM(rr(i))*hh(i)**2/8+0.31-12*tau(7.1-rr(i+1))
def ll(l: Nat) -> Real:
    return real(l)*(real(l)+1)/2
def cc(l: Nat, i: Nat) -> Real:
    return VC(i)+ll(l)/mid(i)**2
def cd(l: Nat, i: Nat) -> Real:
    return (VV(i+1)-VV(i))/hh(i)-2*ll(l)/mid(i)**3
def eta(l: Nat, i: Nat) -> Real:
    return max(cc(l,i),0)+abs(cd(l,i))*mid(i)/2+1
@table(3,2500)
def ck(l: Nat, i: Nat) -> Real:
    return (1-2*max(0,eta(l,i)+abs(cd(l,i))*hh(i)/2-cc(l,i))*hh(i)**2)/hh(i)
def cv(l: Nat, i: Nat) -> Real:
    return cc(l,i)*hh(i)-cd(l,i)**2*hh(i)**3/(4*eta(l,i))
def ser(a: Real, b: Real) -> Real:
    return a*b/(a+b)
def kl(l: Nat, i: Nat) -> Real:
    return 1/(2*rr(0))-19 if i==0 else ck(l,i-1)
def dg(l: Nat, i: Nat) -> Real:
    return cv(l,i)+ser(kl(l,i),ck(l,i))+ser(ck(l,i),ck(l,i+1) if i<2499 else -1/7.1)
def mat(l: Nat, i: Nat, j: Nat) -> Real:
    return (dg(l,i) if j==i else 0)-(2*ser(ck(l,i),ck(l,j)) if j==i+1 else 0)+sum((ph(l,k,i)*hh(i))*(ph(l,k,j)*hh(j)) for k in range(3))
assert all(0<rr(i) and rr(i)<rr(i+1) and rr(i)<3.55 for i in range(2500))
assert all(all(0<eta(l,i) and 0<ck(l,i) and 0<kl(l,i) for i in range(2500)) for l in range(3))
assert all(1/7.1<ck(l,2499) for l in range(3))
assert all(all(ph(2,k,i)==0 for i in range(2500)) for k in range(3))
assert all(psd(2500,lambda i,j: mat(l,i,j)) for l in range(3))
def pn(l: Nat, k: Nat) -> Real:
    return sum(ph(l,k,i)**2*hh(i) for i in range(2500))
def CL(k: Nat) -> Real:
    return sum(sum(sum(sum(lc(k,i)*lc(k,j)*(gv(lb(k,i)+lb(k,j))*gs(lb(k,i)*lb(k,j)/(lb(k,i)+lb(k,j)),0 if A==B else sqrt(dd(A,B)))) for j in range(5)) for B in range(13)) for i in range(5)) for A in range(13))
CT = sum(gw(k)*CL(k) for k in range(42))+13*sum(sum(gw(42+k)*(sv(k,j)*sc(k,j)**2) for j in range(120)) for k in range(11))
SE = sum(kw(k) for k in range(42))
NR = sum(sum(324/sqrt(dd(A,B)) if A<B else 0 for B in range(13)) for A in range(13))
assert -7170.8696<=show(NR-CT-234*(SE+0.31)-26*sum(pn(0,k)+3*pn(1,k) for k in range(3)))
@table(160)
def pw(k: Nat) -> Real:
    return 3.55**k/real(k)
@table(5,33)
def v0(n: Nat, k: Nat) -> Real:
    return -sum((sum(raw(n,j,i) for i in range(3)))*3.55**(j+1) for j in range(32)) if k==0 else sum(raw(n,k-1,i) for i in range(3))
def gm(l: Nat, i: Nat, j: Nat) -> Real:
    return 4*pi/(2*real(l)+1)*pw(i+j+(2*l+2)+1)
@table(5,5)
def GG(m: Nat, n: Nat) -> Real:
    return sum(sum(v0(m,i)*v0(n,j)*gm(m//3,i,j) for j in range(33)) for i in range(33))
n0 = GG(0,0)
t10 = GG(1,0)/sqrt(n0)
n1 = GG(1,1)-t10*t10
t20 = GG(2,0)/sqrt(n0)
t21 = (GG(2,1)-t10*t20)/sqrt(n1)
n2 = GG(2,2)-t20*t20-t21*t21
n3 = GG(3,3)
t43 = GG(4,3)/sqrt(n3)
n4 = GG(4,4)-t43*t43
def u0(k: Nat) -> Real:
    return v0(0,k)
@table(33)
def q0(k: Nat) -> Real:
    return u0(k)/sqrt(n0)
def u1(k: Nat) -> Real:
    return v0(1,k)-t10*q0(k)
@table(33)
def q1(k: Nat) -> Real:
    return u1(k)/sqrt(n1)
def u2(k: Nat) -> Real:
    return v0(2,k)-t20*q0(k)-t21*q1(k)
@table(33)
def q2(k: Nat) -> Real:
    return u2(k)/sqrt(n2)
def u3(k: Nat) -> Real:
    return v0(3,k)
@table(33)
def q3(k: Nat) -> Real:
    return u3(k)/sqrt(n3)
def u4(k: Nat) -> Real:
    return v0(4,k)-t43*q3(k)
@table(33)
def q4(k: Nat) -> Real:
    return u4(k)/sqrt(n4)
assert 0<n0 and 0<n1 and 0<n2 and 0<n3 and 0<n4
def co(n: Nat, k: Nat) -> Real:
    return q0(k) if n==0 else q1(k) if n==1 else q2(k) if n==2 else q3(k) if n==3 else q4(k)
@table(5,5,65)
def pr(m: Nat, n: Nat, k: Nat) -> Real:
    return sum(sum(co(m,i)*co(n,j) if i+j==k else 0 for j in range(33)) for i in range(33))
def J2(A: Nat, B: Nat, m: Nat, n: Nat, k: Nat, l: Nat) -> Real:
    return sum(sum(pr(A,B,i)*(pr(m,n,j)/real(j+l+1))*pw(i+j+(k+l+1)+1) for j in range(65)) for i in range(65))
def ET(n: Nat) -> Real:
    return sum(sum(co(n,i)*co(n,j)*(real(i)*real(j)+real(n//3)*(real(i)+real(j)+3))*pw(i+j+2*(n//3)+1) for j in range(33)) for i in range(33))
def EV(n: Nat) -> Real:
    return sum(sum(co(n,i)*co(n,j)*pw(i+j+(2*(n//3)+1)+1) for j in range(33)) for i in range(33))
def EJ(m: Nat, n: Nat) -> Real:
    return J2(m,m,n,n,2*(m//3)+1,2*(n//3)+2)
def EX(m: Nat, n: Nat) -> Real:
    return J2(m,n,m,n,1,2) if m//3+n//3==0 else J2(m,n,m,n,1,4)/3 if m//3+n//3==1 else J2(m,n,m,n,3,4)/3+2/15*J2(m,n,m,n,1,6)
assert show(13*(4*pi*sum(ET(n)-36*EV(n) for n in range(5))+32*pi**2*sum(sum(2*EJ(m,n)-EX(m,n) for n in range(5)) for m in range(5))))<=-6845.32
```

The certificate's arrays, by value or by size: ga: 58; gw: 58; lc: 42 × 5; lb: 42 × 5; sz: 11 × 121; sc: 11 × 120; ph: 3 × 3 × 2500; mesh: 2501; raw: 5 × 32 × 3.

The calls to `show` printed:

```text
[-7170.869579131203604138037 +/- 3.14e-22]
[-6845.322567905371882147418 +/- 1.54e-10]
```

## Proof

Comments that start with `-->` or `/->` are Lean's own output: what is new in the first goal and its hypotheses before the next tactic, apart from very long entries. In them, … is a subterm that hasn't changed since that goal or hypothesis was last shown.

```lean
open MeasureTheory Numerics Real Finset Filter Topology
open scoped RealInnerProductSpace
set_option maxHeartbeats 800000
noncomputable section
abbrev Sp := Metric.sphere (0:Space) 1
def sg : Measure Sp := (volume : Measure Space).toSphere
instance : IsFiniteMeasure sg := by unfold sg; infer_instance
@[simp] lemma spn (w:Sp) : ‖(w:Space)‖=1 := by simp
lemma spr (w:Sp) {r:ℝ} (h:0≤ r) : ‖r • (w:Space)‖=r := by simp [norm_smul,h]
lemma si {f:Sp→ℝ} (h:Continuous f) : Integrable f sg := h.integrable_of_hasCompactSupport (.of_compactSpace _)
macro "sint" : tactic => `(tactic| exact si (by fun_prop))
macro "iint" : tactic => `(tactic| exact Continuous.intervalIntegrable (by fun_prop) _ _)
@[simp] lemma sgu : sg.real Set.univ=4*π := by
  rw [sg,Measure.toSphere_real_apply_univ]
  simp [Measure.real]
  rw [ENNReal.toReal_ofReal (by positivity)]; ring
lemma polar0 (f:Space→ℝ) (h:Integrable f) : ∫ x,f x = ∫ r in Set.Ioi (0:ℝ), r^2*∫ w,f (r • w.1) ∂sg := …  -- left out, as it's proved elsewhere
abbrev Bl (R:ℝ) := Metric.ball (0:Space) R
lemma bi {f:Space→ℝ} {c R} (h:Continuous f) : IntegrableOn f (Metric.ball c R) :=
  (h.continuousOn.integrableOn_compact (isCompact_closedBall c R)).mono_set Metric.ball_subset_closedBall
macro "bint" : tactic => `(tactic| exact bi (by fun_prop))
lemma ioo {a b:ℝ} (h:a≤b) (f:ℝ→ℝ) : ∫ r in a..b,f r = ∫ r in Set.Ioo a b,f r := by
  rw [intervalIntegral.integral_of_le h,integral_Ioc_eq_integral_Ioo]
lemma polar {f:Space→ℝ} {R:ℝ} (hR:0≤R) (h:IntegrableOn f (Bl R)) (g:ℝ→ℝ)
    (e:∀ r,0< r→ r<R→ r^2*∫ w,f (r • w.1) ∂sg = g r) : ∫ x in Bl R,f x = ∫ r in 0..R,g r := by
  rw [← integral_indicator measurableSet_ball,polar0 _ (h.integrable_indicator measurableSet_ball),ioo hR,← integral_indicator measurableSet_Ioi,← integral_indicator measurableSet_Ioo]
  --> ⊢ ∫ (x : ℝ), (Set.Ioi 0).indicator (fun r => r ^ 2 * ∫ (w : ↑Sp), (Bl R).indicator f (r • ↑w) ∂sg) x = ∫ (x : ℝ), (Set.Ioo 0 R).indicator g x
  congr 1; ext r
  --> r : ℝ  ⊢ (Set.Ioi 0).indicator … r = (Set.Ioo 0 R).indicator g r
  by_cases a:0< r
  --> a : 0 < r
  · by_cases b:r<R <;> simp [Set.indicator,a,b,spr _ a.le,e]
  --> a : ¬0 < r
  · simp [a]
lemma sinv (T:Space≃ₗᵢ[ℝ]Space) (f:Space→ℝ) (h:Continuous f) : ∫ w,f (T w) ∂sg=∫ w,f w ∂sg := …  -- left out, as it's proved elsewhere
lemma sder {f g:ℝ→Sp→ℝ} (hf:Continuous f.uncurry) (hg:Continuous g.uncurry) (h:∀ r w,HasDerivAt (f · w) (g r w) r) (r:ℝ) :
    HasDerivAt (fun r=>∫ w,f r w ∂sg) (∫ w,g r w ∂sg) r := …  -- left out, as it's proved elsewhere
@[fun_prop] lemma scont {f:ℝ→Sp→ℝ} (hf:Continuous f.uncurry) : Continuous fun r=>∫ w,f r w ∂sg := by
  simpa using continuous_parametric_integral_of_continuous (μ:=sg) hf isCompact_univ
def ee (i:Fin 3) : Space := EuclideanSpace.single i 1
@[simp] lemma eea (i j) : ee i j=if j=i then 1 else 0 := by simp [ee]
lemma nsq (x:Space) : ‖x‖^2=x 0^2+x 1^2+x 2^2 := by simp [EuclideanSpace.norm_sq_eq,Fin.sum_univ_three]
lemma inn (x y:Space) : ⟪x,y⟫=x 0*y 0+x 1*y 1+x 2*y 2 := by simp [PiLp.inner_apply,Fin.sum_univ_three,mul_comm]
lemma ssq (w:Sp) : w.1 0^2+w.1 1^2+w.1 2^2=1 := by rw [← nsq]; simp
def JJ (i:Fin 3) (x:Space) : Space := x i • ee (i+1)-x (i+1) • ee i
@[fun_prop] lemma JJc (i) : Continuous (JJ i) := by unfold JJ; fun_prop
def LL (i:Fin 3) (f:Space→ℝ) (x:Space) := fderiv ℝ f x (JJ i x)
lemma LLc {f} (h:ContDiff ℝ 1 f) (i) : Continuous (LL i f) := (h.continuous_fderiv one_ne_zero).clm_apply (JJc i)
lemma Lint {f} (h:ContDiff ℝ 1 f) (i) : ∫ w,LL i f w ∂sg=0 := by
  let P (x:Space) := x i • ee i+x (i+1) • ee (i+1)
  let T (t:ℝ) (x:Space) := x+(cos t-1) • P x+sin t • JJ i x
  have c := h.continuous
  --> c : Continuous f
  have c' := h.continuous_fderiv one_ne_zero
  --> c' : Continuous (fderiv ℝ f)
  have a (t) : ∫ w,f (T t w) ∂sg=∫ w,f w ∂sg := by
    let U : Space→ₗᵢ[ℝ]Space := ⟨⟨⟨T t,by intro x y; simp only [T,P,JJ,PiLp.add_apply]; module⟩,by intro a x; simp only [T,P,JJ,PiLp.smul_apply,smul_eq_mul,RingHom.id_apply]; module⟩,by
      --> ⊢ ∀ (x : Space), ‖{ toFun := T t, map_add' := ⋯, map_smul' := ⋯ } x‖ = ‖x‖
      intro x
      --> x : Space
      rw [← sq_eq_sq₀ (norm_nonneg _) (norm_nonneg _),nsq,nsq]
      --> ⊢ (… x).ofLp 0 ^ 2 + ({ toFun := T t, map_add' := ⋯, map_smul' := ⋯ } x).ofLp 1 ^ 2 + ({ toFun := T t, map_add' := ⋯, map_smul' := ⋯ } x).ofLp 2 ^ 2 = x.ofLp 0 ^ 2 + x.ofLp 1 ^ 2 + x.ofLp 2 ^ 2
      have := sin_sq_add_cos_sq t
      --> this : sin t ^ 2 + cos t ^ 2 = 1
      fin_cases i <;> simp [T,P,JJ] <;> grind⟩
    exact sinv (U.toLinearIsometryEquiv rfl) f c
  have b := sder (f:=fun t w=>f (T t w)) (g:=fun t w=>fderiv ℝ f (T t w) ((-sin t) • P w+cos t • JJ i w)) (by simp only [T,P]; fun_prop) (by simp only [T,P]; /-> ⊢ Continuous (Function.uncurry fun t w => (fderiv ℝ f (↑w + (cos t - 1) • ((↑w).ofLp i • ee i + (↑w).ofLp (i + 1) • ee (i + 1)) + sin t • JJ i ↑w)) (-sin t • ((↑w).ofLp i • ee i + (↑w).ofLp (i + 1) • ee (i + 1)) + cos t • JJ i ↑w)) -/ fun_prop)
    (fun t w=>(h.differentiable one_ne_zero _).hasFDerivAt.comp_hasDerivAt t (((((hasDerivAt_cos t).sub_const 1).smul_const _).const_add _).add ((hasDerivAt_sin t).smul_const _))) 0
  --> b : HasDerivAt (fun r => ∫ (w : ↑Sp), f (T r ↑w) ∂sg) (∫ (w : ↑Sp), (fderiv ℝ f (T 0 ↑w)) (-sin 0 • P ↑w + cos 0 • JJ i ↑w) ∂sg) 0
  simp only [a] at b
  --> b : HasDerivAt (fun r => ∫ (w : ↑Sp), f ↑w ∂sg) … 0
  simpa [T,LL] using b.unique (hasDerivAt_const _ _)
section
open MvPolynomial
abbrev Po := MvPolynomial (Fin 3) ℝ
def ev (p:Po) (x:Space) : ℝ := eval (fun i=>x i) p
@[fun_prop] lemma evd (p:Po) : ContDiff ℝ 1 (ev p) := by
  unfold ev
  induction p using MvPolynomial.induction_on <;> simp <;> fun_prop
@[fun_prop] lemma evc (p:Po) : Continuous (ev p) := (evd p).continuous
def LP (i:Fin 3) (p:Po) : Po := X i*pderiv (i+1) p-X (i+1)*pderiv i p
lemma evf (p:Po) (x i) : fderiv ℝ (ev p) x (ee i)=ev (pderiv i p) x := …  -- left out, as it's proved elsewhere
lemma Lev (i p x) : LL i (ev p) x=ev (LP i p) x := by simp [LL,JJ,evf,LP,ev]
def DP (p:Po) := ∑ i,LP i (LP i p)
lemma green {f} (h:ContDiff ℝ 1 f) (p:Po) : ∑ i,∫ w,LL i f w*ev (LP i p) w ∂sg = -∫ w,f w*ev (DP p) w ∂sg := by
  have c := h.continuous
  --> c : Continuous f
  have this (x) : ev (DP p) x=∑ i,ev (LP i (LP i p)) x := by simp [DP,ev]
  simp only [this,mul_sum]
  --> ⊢ ∑ i, ∫ (w : ↑Sp), LL i f ↑w * ev (LP i p) ↑w ∂sg = -∫ (w : ↑Sp), ∑ i, f ↑w * ev (LP i (LP i p)) ↑w ∂sg
  rw [integral_finset_sum _ (fun _ _=>by sint),← sum_neg_distrib]
  --> ⊢ ∑ i, ∫ (w : ↑Sp), LL i f ↑w * ev (LP i p) ↑w ∂sg = ∑ x, -∫ (a : ↑Sp), f ↑a * ev (LP x (LP x p)) ↑a ∂sg
  refine sum_congr rfl fun i _=>?_
  --> i : Fin 3;  x✝ : i ∈ univ
  --> ⊢ ∫ (w : ↑Sp), LL i f ↑w * ev (LP i p) ↑w ∂sg = -∫ (a : ↑Sp), f ↑a * ev (LP i (LP i p)) ↑a ∂sg
  have := LLc h i
  --> this : Continuous (LL i f)
  rw [eq_neg_iff_add_eq_zero,← integral_add (by sint) (by sint),← Lint (h.mul (evd (LP i p))) i]
  --> ⊢ ∫ (a : ↑Sp), LL i f ↑a * ev (LP i p) ↑a + f ↑a * ev (LP i (LP i p)) ↑a ∂sg = ∫ (w : ↑Sp), LL i (fun x => f x * ev (LP i p) x) ↑w ∂sg
  congr 1; ext w
  --> w : ↑Sp
  --> ⊢ LL i f ↑w * ev (LP i p) ↑w + f ↑w * ev (LP i (LP i p)) ↑w = LL i (fun x => f x * ev (LP i p) x) ↑w
  rw [← Lev i (LP i p)]; unfold LL
  --> ⊢ (fderiv ℝ f ↑w) (JJ i ↑w) * ev (LP i p) ↑w + f ↑w * (fderiv ℝ (ev (LP i p)) ↑w) (JJ i ↑w) = (fderiv ℝ (fun x => f x * ev (LP i p) x) ↑w) (JJ i ↑w)
  rw [fderiv_fun_mul (h.differentiable one_ne_zero _) ((evd _).differentiable one_ne_zero _)]; simp; /-> ⊢ … = f ↑w * (fderiv ℝ (ev (LP i p)) ↑w) (JJ i ↑w) + ev (LP i p) ↑w * (fderiv ℝ f ↑w) (JJ i ↑w) -/ ring
lemma pcomm (i j) (p:Po) : pderiv i (pderiv j p)=pderiv j (pderiv i p) := …  -- left out, as it's much like another proof
def DL : Po→ₗ[ℝ]Po := ⟨⟨DP,by intro p q; simp only [DP,← sum_add_distrib]; congr 1; funext i; simp only [LP,map_add,map_sub,mul_add]; ring⟩,by
  --> ⊢ ∀ (m : ℝ) (x : Po), { toFun := DP, map_add' := ⋯ }.toFun (m • x) = (RingHom.id ℝ) m • { toFun := DP, map_add' := ⋯ }.toFun x
  intro a p
  --> a : ℝ;  p : Po
  --> ⊢ { toFun := DP, map_add' := ⋯ }.toFun (a • p) = (RingHom.id ℝ) a • { toFun := DP, map_add' := ⋯ }.toFun p
  have this (i) (p:Po) : LP i (a • p)=a • LP i p := by simp [LP,smul_sub]
  simp [DP,this,smul_sum]⟩
lemma Dhom {p:Po} {n} (h:p.IsHomogeneous n) (w:Sp) : ev (DP p) w= -(n*(n+1))*ev p w+ev (∑ i,pderiv i (pderiv i p)) w := by
  have e := h.sum_X_mul_pderiv
  --> e : ∑ i, X i * (pderiv i) p = n • p
  have a (i) := congrArg (fun q=>ev (pderiv i q) w) e
  --> a : ∀ (i : Fin 3), ev ((pderiv i) (∑ i, X i * (pderiv i) p)) ↑w = ev ((pderiv i) (n • p)) ↑w
  have a0:=a 0; have a1:=a 1; have a2:=a 2
  --> a0 : ev ((pderiv 0) (∑ i, X i * (pderiv i) p)) ↑w = ev ((pderiv 0) (n • p)) ↑w
  --> a1 : ev ((pderiv 1) (∑ i, X i * (pderiv i) p)) ↑w = ev ((pderiv 1) (n • p)) ↑w
  --> a2 : ev ((pderiv 2) (∑ i, X i * (pderiv i) p)) ↑w = ev ((pderiv 2) (n • p)) ↑w
  have b := congrArg (fun q=>ev q w) e
  --> b : ev (∑ i, X i * (pderiv i) p) ↑w = ev (n • p) ↑w
  have s := ssq w
  --> s : (↑w).ofLp 0 ^ 2 + (↑w).ofLp 1 ^ 2 + (↑w).ofLp 2 ^ 2 = 1
  clear a e
  simp [DP,LP,ev,Fin.sum_univ_three,pcomm 1 0,pcomm 2 0,pcomm 2 1] at a0 a1 a2 b ⊢
  --> a0 : (↑w).ofLp 0 * (eval fun i => (↑w).ofLp i) ((pderiv 0) ((pderiv 0) p)) + (eval fun i => (↑w).ofLp i) ((pderiv 0) p) + (↑w).ofLp 1 * (eval fun i => (↑w).ofLp i) ((pderiv 0) ((pderiv 1) p)) + (↑w).ofLp 2 * (eval fun i => (↑w).ofLp i) ((pderiv 0) ((pderiv 2) p)) = ↑n * (eval fun i => (↑w).ofLp i) ((pderiv 0) p)
  --> a1 : (↑w).ofLp 0 * (eval fun i => (↑w).ofLp i) ((pderiv 0) ((pderiv 1) p)) + ((↑w).ofLp 1 * (eval fun i => (↑w).ofLp i) ((pderiv 1) ((pderiv 1) p)) + (eval fun i => (↑w).ofLp i) ((pderiv 1) p)) + (↑w).ofLp 2 * (eval fun i => (↑w).ofLp i) ((pderiv 1) ((pderiv 2) p)) = ↑n * (eval fun i => (↑w).ofLp i) ((pderiv 1) p)
  --> a2 : (↑w).ofLp 0 * (eval fun i => (↑w).ofLp i) ((pderiv 0) ((pderiv 2) p)) + (↑w).ofLp 1 * (eval fun i => (↑w).ofLp i) ((pderiv 1) ((pderiv 2) p)) + ((↑w).ofLp 2 * (eval fun i => (↑w).ofLp i) ((pderiv 2) ((pderiv 2) p)) + (eval fun i => (↑w).ofLp i) ((pderiv 2) p)) = ↑n * (eval fun i => (↑w).ofLp i) ((pderiv 2) p)
  --> b : (↑w).ofLp 0 * (eval fun i => (↑w).ofLp i) ((pderiv 0) p) + (↑w).ofLp 1 * (eval fun i => (↑w).ofLp i) ((pderiv 1) p) + (↑w).ofLp 2 * (eval fun i => (↑w).ofLp i) ((pderiv 2) p) = ↑n * (eval fun i => (↑w).ofLp i) p
  --> ⊢ (long)
  linear_combination -w.1 0*a0-w.1 1*a1-w.1 2*a2-(n+1)*b+(eval (fun i=>w.1 i) (pderiv 0 (pderiv 0 p))+eval (fun i=>w.1 i) (pderiv 1 (pderiv 1 p))+eval (fun i=>w.1 i) (pderiv 2 (pderiv 2 p)))*s
lemma evs {ι} (s:Finset ι) (p:ι→Po) (x) : ev (∑ i∈s,p i) x=∑ i∈s,ev (p i) x := by simp [ev]
lemma evm (a:ℝ) (p:Po) (x) : ev (a • p) x=a*ev p x := by simp [ev]
lemma eva (p q:Po) (x) : ev (p+q) x=ev p x+ev q x := by simp [ev]
lemma Dsum (s:Finset ℕ) (a:ℕ→ℝ) (p:ℕ→Po) : DP (∑ i∈s,a i • p i)=∑ i∈s,a i • DP (p i) := by
  change DL _=∑ i∈s,a i • DL (p i); /-> ⊢ DL (∑ i ∈ s, a i • p i) = ∑ i ∈ s, a i • DL (p i) -/ simp
def Ei (n:ℕ) (p:Po) := ∀ w:Sp,ev (DP p) w= -(n*(n+1))*ev p w
lemma Ei.add {n p q} (a:Ei n p) (b:Ei n q) : Ei n (p+q) := fun w=>by
  --> ⊢ ev (DP (p + q)) ↑w = -(↑n * (↑n + 1)) * ev (p + q) ↑w
  rw [show DP (p+q)=DP p+DP q from DL.map_add _ _,eva,eva,a w,b w]; /-> ⊢ -(↑n * (↑n + 1)) * ev p ↑w + -(↑n * (↑n + 1)) * ev q ↑w = -(↑n * (↑n + 1)) * (ev p ↑w + ev q ↑w) -/ ring
lemma Ei.smul {n p} (a:Ei n p) (c:ℝ) : Ei n (c • p) := fun w=>by
  --> ⊢ ev (DP (c • p)) ↑w = -(↑n * (↑n + 1)) * ev (c • p) ↑w
  rw [show DP (c • p)=c • DP p from DL.map_smul _ _,evm,evm,a w]; /-> ⊢ c * (-(↑n * (↑n + 1)) * ev p ↑w) = -(↑n * (↑n + 1)) * (c * ev p ↑w) -/ ring
lemma lamne {m n:ℕ} (h:m≠n) : (m:ℝ)*(m+1)-n*(n+1)≠0 := by
  have : (m:ℝ)-n≠0 := sub_ne_zero.2 (by exact_mod_cast h)
  convert mul_ne_zero this (show (m:ℝ)+n+1≠0 by positivity) using 1; ring
def Bf (f:C(Sp,ℝ)) : Po→ₗ[ℝ]ℝ := ⟨⟨fun p=>∫ w,f w*ev p w ∂sg,by intro p q; simp only [eva,mul_add]; exact integral_add (by sint) (by sint)⟩,by
  --> ⊢ ∀ (m : ℝ) (x : Po), { toFun := fun p => ∫ (w : ↑Sp), f w * ev p ↑w ∂sg, map_add' := ⋯ }.toFun (m • x) = (RingHom.id ℝ) m • { toFun := fun p => ∫ (w : ↑Sp), f w * ev p ↑w ∂sg, map_add' := ⋯ }.toFun x
  intro a p; /-> a : ℝ;  p : Po  ⊢ … (a • p) = (RingHom.id ℝ) a • … p -/ simp [evm,mul_left_comm _ a,integral_const_mul]⟩
def Dec (B:Po→ₗ[ℝ]ℝ) (n:ℕ) (p:Po) := ∃ q:ℕ→Po,(∀ k,Ei k (q k)) ∧ (∀ k<2,B (q k)=0) ∧ ∀ w:Sp,ev p w=∑ k∈range n,ev (q k) w
lemma Ei0 (n) : Ei n 0 := by simp [Ei,DP,LP,ev]
lemma Dec.add {B n p q} (a:Dec B n p) (b:Dec B n q) : Dec B n (p+q) := by
  obtain ⟨u,a,b1,c⟩:=a; obtain ⟨v,d,e,f⟩:=b
  --> u : ℕ → Po;  a : ∀ (k : ℕ), Ei k (u k);  b1 : ∀ k < 2, B (u k) = 0
  --> c : ∀ (w : ↑Sp), ev p ↑w = ∑ k ∈ range n, ev (u k) ↑w;  v : ℕ → Po;  d : ∀ (k : ℕ), Ei k (v k)
  --> e : ∀ k < 2, B (v k) = 0;  f : ∀ (w : ↑Sp), ev q ↑w = ∑ k ∈ range n, ev (v k) ↑w
  exact ⟨fun k=>u k+v k,fun k=>(a k).add (d k),fun k h=>by simp [b1 k h,e k h],fun w=>by simp only [eva,c,f,sum_add_distrib]⟩
lemma Dec.sum {ι B n} (s:Finset ι) (p:ι→Po) (h:∀ i∈s,Dec B n (p i)) : Dec B n (∑ i∈s,p i) :=
  sum_induction _ _ (fun _ _=>Dec.add) ⟨fun _=>0,Ei0,by simp,by simp [ev]⟩ h
lemma Dec.one {B:Po→ₗ[ℝ]ℝ} {n k p} (h:k<n) (e:Ei k p) (b:k<2→B p=0) : Dec B n p := by
  refine ⟨fun j=>if j=k then p else 0,fun j=>?_,fun j hj=>?_,fun w=>?_⟩
  --> j : ℕ  ⊢ Ei j ((fun j => if j = k then p else 0) j)
  · by_cases a:j=k <;> simp [a,e,Ei0]
  --> j : ℕ;  hj : j < 2  ⊢ B ((fun j => if j = k then p else 0) j) = 0
  · by_cases a:j=k <;> simp_all
  --> w : ↑Sp  ⊢ ev p ↑w = ∑ k_1 ∈ range n, ev ((fun j => if j = k then p else 0) k_1) ↑w
  · rw [sum_eq_single k] <;> simp +contextual [ev,h]
lemma dech (B:Po→ₗ[ℝ]ℝ) (hB:∀ n<2,∀ p:Po,p.IsHomogeneous n→Ei n p ∧ B p=0) (n:ℕ) : ∀ p:Po,p.IsHomogeneous n→∀ N,n<N→Dec B N p := by
  induction n using Nat.strong_induction_on with | _ n ih =>
  --> ih : ∀ m < n, ∀ (p : Po), IsHomogeneous p m → ∀ (N : ℕ), m < N → Dec B N p
  intro p h N hN
  --> p : Po;  h : IsHomogeneous p n;  N : ℕ;  hN : n < N
  by_cases hn:n<2
  --> hn : n < 2
  · exact .one hN (hB n hn p h).1 fun _=>(hB n hn p h).2
  --> hn : ¬n < 2
  obtain ⟨q,a,b,c⟩ : Dec B n (∑ i,pderiv i (pderiv i p)) := .sum _ _ fun i _=>ih (n-1-1) (by omega) _ h.pderiv.pderiv _ (by omega)
  let t (k:ℕ) : ℝ := -(n*(n+1)-k*(k+1):ℝ)⁻¹
  have e : Ei n (p+∑ k∈range n,t k • q k) := fun w=>by
    --> w : ↑Sp
    --> ⊢ ev (DP (p + ∑ k ∈ range n, t k • q k)) ↑w = -(↑n * (↑n + 1)) * ev (p + ∑ k ∈ range n, t k • q k) ↑w
    rw [show ∀ p q,DP (p+q)=DP p+DP q from DL.map_add,eva,Dhom h,c,Dsum,eva,mul_add _ (ev p w),add_assoc,evs,evs,← sum_add_distrib,mul_sum]
    --> ⊢ -(↑n * (↑n + 1)) * ev p ↑w + ∑ x ∈ range n, (ev (q x) ↑w + ev (t x • DP (q x)) ↑w) = -(↑n * (↑n + 1)) * ev p ↑w + ∑ i ∈ range n, -(↑n * (↑n + 1)) * ev (t i • q i) ↑w
    congr 1; refine sum_congr rfl fun k hk=>?_
    --> k : ℕ;  hk : k ∈ range n
    --> ⊢ ev (q k) ↑w + ev (t k • DP (q k)) ↑w = -(↑n * (↑n + 1)) * ev (t k • q k) ↑w
    have := inv_mul_cancel₀ (lamne (mem_range.1 hk).ne')
    --> this : (↑n * (↑n + 1) - ↑k * (↑k + 1))⁻¹ * (↑n * (↑n + 1) - ↑k * (↑k + 1)) = 1
    rw [evm,evm,a k w]; simp only [t]; /-> ⊢ ev (q k) ↑w + -(↑n * (↑n + 1) - ↑k * (↑k + 1))⁻¹ * (-(↑k * (↑k + 1)) * ev (q k) ↑w) = -(↑n * (↑n + 1)) * (-(↑n * (↑n + 1) - ↑k * (↑k + 1))⁻¹ * ev (q k) ↑w) -/ linear_combination -ev (q k) w*this
  have := (Dec.one (B:=B) hN e (by omega)).add (Dec.sum (range n) (fun k=>(-t k) • q k) fun k hk=>.one ((mem_range.1 hk).trans hN) ((a k).smul _) (fun h=>by simp [b k h]))
  --> this : Dec B N (p + ∑ k ∈ range n, t k • q k + ∑ i ∈ range n, -t i • q i)
  simpa using this
lemma decall (B:Po→ₗ[ℝ]ℝ) (b0:B 1=0) (b1:∀ i,B (X i)=0) (p:Po) : Dec B (p.totalDegree+1) p := by
  have := Dec.sum (B:=B) (range (p.totalDegree+1)) (fun k=>homogeneousComponent k p) fun k hk=>dech B (by
    --> k : ℕ;  hk : k ∈ range (totalDegree p + 1)
    --> ⊢ ∀ n < 2, ∀ (p : Po), IsHomogeneous p n → Ei n p ∧ B p = 0
    intro n hn p h
    --> hk : k ∈ range (totalDegree p✝ + 1);  n : ℕ;  hn : n < 2;  h : IsHomogeneous p n
    have h : p∈homogeneousSubmodule (Fin 3) ℝ n := h
    interval_cases n
    --> hn : 0 < 2;  h✝ : IsHomogeneous p 0;  h : p ∈ homogeneousSubmodule (Fin 3) ℝ 0  ⊢ Ei 0 p ∧ B p = 0
    · rw [homogeneousSubmodule_zero,Submodule.one_eq_span,Submodule.mem_span_singleton] at h
      --> h : ∃ a, a • 1 = p
      obtain ⟨a,rfl⟩:=h
      --> hk : k ∈ range (totalDegree p + 1);  a : ℝ;  h : IsHomogeneous (a • 1) 0
      --> ⊢ Ei 0 (a • 1) ∧ B (a • 1) = 0
      exact ⟨Ei.smul (by simp [Ei,DP,LP,ev]) _,by simp [b0]⟩
    --> hn : 1 < 2;  h✝ : IsHomogeneous p 1;  h : p ∈ homogeneousSubmodule (Fin 3) ℝ 1  ⊢ Ei 1 p ∧ B p = 0
    · rw [homogeneousSubmodule_one_eq_span_X] at h
      --> h : p ∈ Submodule.span ℝ (Set.range X)
      refine Submodule.span_induction (p:=fun p _=>Ei 1 p ∧ B p=0) ?_ ⟨Ei0 _,by simp⟩ (fun _ _ _ _ a b=>⟨a.1.add b.1,by simp [a.2,b.2]⟩) (fun _ _ _ a=>⟨a.1.smul _,by simp [a.2]⟩) h
      --> ⊢ ∀ x ∈ Set.range X, Ei 1 x ∧ B x = 0
      rintro _ ⟨i,rfl⟩
      --> i : Fin 3  ⊢ Ei 1 (X i) ∧ B (X i) = 0
      refine ⟨fun w=>?_,b1 i⟩
      --> w : ↑Sp  ⊢ ev (DP (X i)) ↑w = -(↑1 * (↑1 + 1)) * ev (X i) ↑w
      rw [Dhom (isHomogeneous_X ℝ i)]; fin_cases i <;> simp [Fin.sum_univ_three,ev]) k _ (homogeneousComponent_isHomogeneous _ _) _ (mem_range.1 hk)
  --> this : Dec B (totalDegree p + 1) (∑ i ∈ range (totalDegree p + 1), (homogeneousComponent i) p)
  rwa [sum_homogeneousComponent] at this
lemma iss {α ι κ} [MeasurableSpace α] {μ:Measure α} (s:Finset ι) (t:Finset κ) {f:ι→κ→α→ℝ} (h:∀ i∈s,∀ j∈t,Integrable (f i j) μ) : ∫ x,∑ i∈s,∑ j∈t,f i j x ∂μ=∑ i∈s,∑ j∈t,∫ x,f i j x ∂μ := …  -- left out, as it's much like another proof
lemma intc : Continuous fun g:C(Sp,ℝ)=>∫ w,g w ∂sg := by
  refine (continuous_integral.comp (ContinuousMap.toLp (E:=ℝ) 1 sg ℝ).continuous).congr fun g=>?_
  --> g : C(↑Sp, ℝ)
  --> ⊢ ((fun f => ∫ (a : ↑Sp), ↑↑f a ∂sg) ∘ ⇑(ContinuousMap.toLp 1 sg ℝ)) g = ∫ (w : ↑Sp), g w ∂sg
  exact integral_congr_ae (ContinuousMap.coeFn_toLp sg g)
lemma poinc {f:Space→ℝ} (h:ContDiff ℝ 1 f) (b0:∫ w,f w ∂sg=0) (b1:∀ i,∫ w,f w*w.1 i ∂sg=0) : 6*∫ w,f w^2 ∂sg≤∑ i,∫ w,LL i f w^2 ∂sg := by
  have fc := h.continuous
  --> fc : Continuous f
  let F : C(Sp,ℝ) := ⟨fun w=>f w,by fun_prop⟩
  have key (p:Po) : 12*(∫ w,f w*ev p w ∂sg)-6*∫ w,ev p w*ev p w ∂sg≤∑ i,∫ w,LL i f w^2 ∂sg := by
    obtain ⟨q,a,b,c⟩ := decall (Bf F) (by simpa [Bf,F,ev] using b0) (by simpa [Bf,F,ev] using b1) p
    --> q : ℕ → Po;  a : ∀ (k : ℕ), Ei k (q k);  b : ∀ k < 2, (Bf F) (q k) = 0
    --> c : ∀ (w : ↑Sp), ev p ↑w = ∑ k ∈ range (totalDegree p + 1), ev (q k) ↑w
    generalize range (p.totalDegree+1)=s at c
    --> s : Finset ℕ;  c : ∀ (w : ↑Sp), ev p ↑w = ∑ k ∈ s, ev (q k) ↑w
    have o (j k) (n:j≠k) : ∫ w,ev (q j) w*ev (q k) w ∂sg=0 := by
      have u := green (evd (q j)) (q k); have v := green (evd (q k)) (q j)
      --> u : ∑ i, ∫ (w : ↑Sp), LL i (ev (q j)) ↑w * ev (LP i (q k)) ↑w ∂sg = -∫ (w : ↑Sp), ev (q j) ↑w * ev (DP (q k)) ↑w ∂sg
      --> v : ∑ i, ∫ (w : ↑Sp), LL i (ev (q k)) ↑w * ev (LP i (q j)) ↑w ∂sg = -∫ (w : ↑Sp), ev (q k) ↑w * ev (DP (q j)) ↑w ∂sg
      simp only [Lev,a _ _,mul_left_comm (ev (q _) _),integral_const_mul] at u v
      --> u : ∑ x, ∫ (w : ↑Sp), ev (LP x (q j)) ↑w * ev (LP x (q k)) ↑w ∂sg = -(-(↑k * (↑k + 1)) * ∫ (a : ↑Sp), ev (q j) ↑a * ev (q k) ↑a ∂sg)
      --> v : ∑ x, ∫ (w : ↑Sp), ev (LP x (q k)) ↑w * ev (LP x (q j)) ↑w ∂sg = -(-(↑j * (↑j + 1)) * ∫ (a : ↑Sp), ev (q k) ↑a * ev (q j) ↑a ∂sg)
      simp only [mul_comm (ev (q k) _),mul_comm (ev (LP _ (q k)) _)] at v
      --> v : ∑ x, ∫ (w : ↑Sp), ev (LP x (q j)) ↑w * ev (LP x (q k)) ↑w ∂sg = -(-(↑j * (↑j + 1)) * ∫ (a : ↑Sp), ev (q j) ↑a * ev (q k) ↑a ∂sg)
      apply mul_left_cancel₀ (lamne n); /-> ⊢ (↑j * (↑j + 1) - ↑k * (↑k + 1)) * … = (↑j * (↑j + 1) - ↑k * (↑k + 1)) * 0 -/ linarith
    have O (u v:ℕ→ℝ) : ∫ w,(∑ k∈s,u k*ev (q k) w)*(∑ k∈s,v k*ev (q k) w) ∂sg=∑ k∈s,u k*v k*∫ w,ev (q k) w*ev (q k) w ∂sg := by
      simp only [sum_mul_sum]; rw [iss _ _ fun _ _ _ _=>by sint]
      --> ⊢ ∑ i ∈ s, ∑ j ∈ s, ∫ (x : ↑Sp), u i * ev (q i) ↑x * (v j * ev (q j) ↑x) ∂sg = …
      simp only [mul_mul_mul_comm (u _) (ev _ _),integral_const_mul]
      --> ⊢ ∑ x ∈ s, ∑ x_1 ∈ s, u x * v x_1 * ∫ (a : ↑Sp), ev (q x) ↑a * ev (q x_1) ↑a ∂sg = …
      exact sum_congr rfl fun j hj=>sum_eq_single_of_mem j hj fun k _ n=>by simp [o j k n.symm]
    let t (k:ℕ) : ℝ := if k<2 then 0 else 6/(k*(k+1))
    let Q := ∑ k∈s,t k • q k
    have u : 2*(∑ i,∫ w,LL i f w*ev (LP i Q) w ∂sg)-∑ i,∫ w,LL i (ev Q) w*ev (LP i Q) w ∂sg≤∑ i,∫ w,LL i f w^2 ∂sg := by
      rw [mul_sum,← sum_sub_distrib]; refine sum_le_sum fun i _=>?_
      --> i : Fin 3;  x✝ : i ∈ univ  ⊢ 2 * … - … ≤ ∫ (w : ↑Sp), LL i f ↑w ^ 2 ∂sg
      have := LLc h i
      --> this : Continuous (LL i f)
      simp only [Lev]
      --> ⊢ … - ∫ (w : ↑Sp), ev (LP i Q) ↑w * ev (LP i Q) ↑w ∂sg ≤ ∫ (w : ↑Sp), LL i f ↑w ^ 2 ∂sg
      rw [← integral_const_mul,← integral_sub (by sint) (by sint)]
      --> ⊢ ∫ (a : ↑Sp), 2 * (LL i f ↑a * ev (LP i Q) ↑a) - ev (LP i Q) ↑a * ev (LP i Q) ↑a ∂sg ≤ ∫ (w : ↑Sp), LL i f ↑w ^ 2 ∂sg
      exact integral_mono (by sint) (by sint) fun w=>by nlinarith [sq_nonneg (LL i f w-ev (LP i Q) w)]
    have d (w:Sp) : ev (DP Q) w=∑ k∈s,(-t k*(k*(k+1)))*ev (q k) w := by
      simp only [Q,Dsum,evs,evm,a _ _]; congr 1; ext; /-> x✝ : ℕ  ⊢ t x✝ * (-(↑x✝ * (↑x✝ + 1)) * ev (q x✝) ↑w) = -t x✝ * (↑x✝ * (↑x✝ + 1)) * ev (q x✝) ↑w -/ ring
    rw [green h,green (evd _)] at u
    --> u : 2 * -∫ (w : ↑Sp), f ↑w * ev (DP Q) ↑w ∂sg - -∫ (w : ↑Sp), ev Q ↑w * ev (DP Q) ↑w ∂sg ≤ ∑ i, ∫ (w : ↑Sp), LL i f ↑w ^ 2 ∂sg
    simp only [d] at u
    --> u : 2 * -∫ (w : ↑Sp), f ↑w * ∑ k ∈ s, -t k * (↑k * (↑k + 1)) * ev (q k) ↑w ∂sg - -∫ (w : ↑Sp), ev Q ↑w * ∑ k ∈ s, -t k * (↑k * (↑k + 1)) * ev (q k) ↑w ∂sg ≤ ∑ i, ∫ (w : ↑Sp), LL i f ↑w ^ 2 ∂sg
    simp only [Q,evs,evm,O] at u
    --> u : … - -∑ k ∈ s, t k * (-t k * (↑k * (↑k + 1))) * ∫ (w : ↑Sp), ev (q k) ↑w * ev (q k) ↑w ∂sg ≤ ∑ i, ∫ (w : ↑Sp), LL i f ↑w ^ 2 ∂sg
    have v := O 1 1
    --> v : ∫ (w : ↑Sp), (∑ k ∈ s, 1 k * ev (q k) ↑w) * ∑ k ∈ s, 1 k * ev (q k) ↑w ∂sg = ∑ k ∈ s, 1 k * 1 k * ∫ (w : ↑Sp), ev (q k) ↑w * ev (q k) ↑w ∂sg
    simp only [Pi.one_apply,one_mul] at v
    --> v : ∫ (w : ↑Sp), (∑ x ∈ s, ev (q x) ↑w) * ∑ x ∈ s, ev (q x) ↑w ∂sg = ∑ x ∈ s, ∫ (w : ↑Sp), ev (q x) ↑w * ev (q x) ↑w ∂sg
    refine le_trans ?_ u
    --> ⊢ … ≤ 2 * -∫ (w : ↑Sp), f ↑w * ∑ k ∈ s, -t k * (↑k * (↑k + 1)) * ev (q k) ↑w ∂sg - -∑ k ∈ s, t k * (-t k * (↑k * (↑k + 1))) * ∫ (w : ↑Sp), ev (q k) ↑w * ev (q k) ↑w ∂sg
    simp only [c,v]; simp only [mul_sum]
    --> ⊢ 12 * ∫ (w : ↑Sp), ∑ i ∈ s, f ↑w * ev (q i) ↑w ∂sg - ∑ i ∈ s, 6 * ∫ (w : ↑Sp), ev (q i) ↑w * ev (q i) ↑w ∂sg ≤ 2 * -∫ (w : ↑Sp), ∑ i ∈ s, f ↑w * (-t i * (↑i * (↑i + 1)) * ev (q i) ↑w) ∂sg - …
    rw [integral_finset_sum _ fun _ _=>by sint,integral_finset_sum _ fun _ _=>by sint]
    --> ⊢ 12 * ∑ i ∈ s, ∫ (a : ↑Sp), f ↑a * ev (q i) ↑a ∂sg - … ≤ 2 * -∑ i ∈ s, ∫ (a : ↑Sp), f ↑a * (-t i * (↑i * (↑i + 1)) * ev (q i) ↑a) ∂sg - …
    simp only [← sum_neg_distrib,mul_sum,← sum_sub_distrib,mul_left_comm (f _),integral_const_mul]
    --> ⊢ ∑ x ∈ s, (12 * ∫ (a : ↑Sp), f ↑a * ev (q x) ↑a ∂sg - 6 * ∫ (w : ↑Sp), ev (q x) ↑w * ev (q x) ↑w ∂sg) ≤ ∑ x ∈ s, (2 * -(-t x * (↑x * (↑x + 1)) * ∫ (a : ↑Sp), f ↑a * ev (q x) ↑a ∂sg) - -(t x * (-t x * (↑x * (↑x + 1))) * ∫ (w : ↑Sp), ev (q x) ↑w * ev (q x) ↑w ∂sg))
    refine sum_le_sum fun k _=>?_
    --> k : ℕ;  x✝ : k ∈ s
    --> ⊢ 12 * ∫ (a : ↑Sp), f ↑a * ev (q k) ↑a ∂sg - 6 * ∫ (w : ↑Sp), ev (q k) ↑w * ev (q k) ↑w ∂sg ≤ 2 * -(-t k * (↑k * (↑k + 1)) * ∫ (a : ↑Sp), f ↑a * ev (q k) ↑a ∂sg) - -(t k * (-t k * (↑k * (↑k + 1))) * ∫ (w : ↑Sp), ev (q k) ↑w * ev (q k) ↑w ∂sg)
    have z : 0≤∫ w,ev (q k) w*ev (q k) w ∂sg := integral_nonneg fun _=>mul_self_nonneg _
    by_cases hk:k<2
    --> hk : k < 2
    · have : ∫ w,f w*ev (q k) w ∂sg=0 := b k hk
      simp only [t,if_pos hk,this]; /-> ⊢ 12 * 0 - … ≤ 2 * -(-0 * (↑k * (↑k + 1)) * 0) - -(0 * (-0 * (↑k * (↑k + 1))) * …) -/ linarith
    --> hk : ¬k < 2
    · have k2 : (2:ℝ)≤k := by exact_mod_cast not_lt.1 hk
      have e : -t k*(k*(k+1))= -6 := by simp only [t,if_neg hk]; /-> ⊢ -(6 / (↑k * (↑k + 1))) * (↑k * (↑k + 1)) = -6 -/ field_simp
      have : t k≤1 := by simp only [t,if_neg hk]; /-> ⊢ 6 / (↑k * (↑k + 1)) ≤ 1 -/ rw [div_le_one] <;> nlinarith only [k2]
      rw [e]; /-> ⊢ … ≤ 2 * -(-6 * ∫ (a : ↑Sp), f ↑a * ev (q k) ↑a ∂sg) - -(t k * -6 * …) -/ nlinarith only [this,z]
  let A : Po→ₐ[ℝ]C(Sp,ℝ) := aeval fun i=>⟨fun w=>w.1 i,by fun_prop⟩
  have Ae (p w) : A p w=ev p w := by
    induction p using MvPolynomial.induction_on with
    --> a : ℝ  ⊢ (A (C a)) w = ev (C a) ↑w
    | C a => simp [ev,A]
    --> p q : MvPolynomial (Fin 3) ℝ;  a : (A p) w = ev p ↑w;  b : (A q) w = ev q ↑w
    --> ⊢ (A (p + q)) w = ev (p + q) ↑w
    | add p q a b => simp [a,b,ev]
    --> p : MvPolynomial (Fin 3) ℝ;  j : Fin 3;  a : (A p) w = ev p ↑w  ⊢ (A (p * X j)) w = ev (p * X j) ↑w
    | mul_X p j a => rw [map_mul,ContinuousMap.mul_apply,a]; /-> ⊢ ev p ↑w * (A (X j)) w = ev (p * X j) ↑w -/ simp [ev,A]
  have m := ContinuousMap.continuousMap_mem_subalgebra_closure_of_separatesPoints A.range (by
    --> ⊢ A.range.SeparatesPoints
    intro x y n
    --> x y : ↑Sp;  n : x ≠ y  ⊢ ∃ f ∈ (fun f => ⇑f) '' ↑A.range, f x ≠ f y
    obtain ⟨i,hi⟩ : ∃ i,x.1 i≠y.1 i := by contrapose! n; ext i; /-> n : ∀ (i : Fin 3), (↑x).ofLp i = (↑y).ofLp i;  i : Fin 3  ⊢ (↑x).ofLp i = (↑y).ofLp i -/ exact n i
    exact ⟨_,⟨A (X i),⟨_,rfl⟩,rfl⟩,by simpa [Ae,ev] using hi⟩) F
  --> m : F ∈ A.range.topologicalClosure
  have cl : IsClosed {g:C(Sp,ℝ)|12*(∫ w,(F*g) w ∂sg)-6*∫ w,(g*g) w ∂sg≤∑ i,∫ w,LL i f w^2 ∂sg} :=
    isClosed_le (((intc.comp (continuous_id.const_mul F)).const_mul 12).sub ((intc.comp (continuous_id.mul continuous_id)).const_mul 6)) continuous_const
  have := closure_minimal (s:=(A.range:Set C(Sp,ℝ))) (by rintro _ ⟨p,rfl⟩; simpa [Ae,F] using key p) cl m
  --> this : F ∈ {g | 12 * ∫ (w : ↑Sp), (F * g) w ∂sg - 6 * ∫ (w : ↑Sp), (g * g) w ∂sg ≤ ∑ i, ∫ (w : ↑Sp), LL i f ↑w ^ 2 ∂sg}
  simp [F,sq] at this ⊢; /-> this : 12 * ∫ (w : ↑Sp), f ↑w * f ↑w ∂sg ≤ ∑ x, ∫ (w : ↑Sp), LL x f ↑w * LL x f ↑w ∂sg + 6 * ∫ (w : ↑Sp), f ↑w * f ↑w ∂sg  ⊢ 6 * ∫ (w : ↑Sp), f ↑w * f ↑w ∂sg ≤ ∑ x, ∫ (w : ↑Sp), LL x f ↑w * LL x f ↑w ∂sg -/ linarith
lemma smom (e:Sp) (n:ℕ) : ∫ w,⟪e.1,w.1⟫^n ∂sg=2*π*∫ t in (-1:ℝ)..1,t^n := by
  let p : Po := ∑ i,C (e.1 i)*X i
  have z (q:Po) : ∫ w,ev (DP q) w ∂sg=0 := by simpa [LL] using green (contDiff_const (c:=(1:ℝ))) q
  have ep (x) : ev p x=⟪e.1,x⟫ := by simp [p,ev,inn,Fin.sum_univ_three]
  have d1 (x) : ev (DP p) x= -2*ev p x := by simp [p,ev,DP,LP,Fin.sum_univ_three]; /-> ⊢ -(x.ofLp 0 * (↑e).ofLp 0) + -(x.ofLp 1 * (↑e).ofLp 1) + -(x.ofLp 2 * (↑e).ofLp 2) - (x.ofLp 1 * (↑e).ofLp 1 + x.ofLp 2 * (↑e).ofLp 2 + x.ofLp 0 * (↑e).ofLp 0) = -(2 * ((↑e).ofLp 0 * x.ofLp 0 + (↑e).ofLp 1 * x.ofLp 1 + (↑e).ofLp 2 * x.ofLp 2)) -/ ring
  have d2 (w:Sp) : ∑ i,ev (LP i p) w^2=1-ev p w^2 := by
    have := congrArg₂ (·*·) (ssq e) (ssq w)
    --> this : ((↑e).ofLp 0 ^ 2 + (↑e).ofLp 1 ^ 2 + (↑e).ofLp 2 ^ 2) * ((↑w).ofLp 0 ^ 2 + (↑w).ofLp 1 ^ 2 + (↑w).ofLp 2 ^ 2) = 1 * 1
    simp [p,ev,LP,Fin.sum_univ_three]; /-> ⊢ ((↑w).ofLp 0 * (↑e).ofLp 1 - (↑w).ofLp 1 * (↑e).ofLp 0) ^ 2 + ((↑w).ofLp 1 * (↑e).ofLp 2 - (↑w).ofLp 2 * (↑e).ofLp 1) ^ 2 + ((↑w).ofLp 2 * (↑e).ofLp 0 - (↑w).ofLp 0 * (↑e).ofLp 2) ^ 2 = 1 - ((↑e).ofLp 0 * (↑w).ofLp 0 + (↑e).ofLp 1 * (↑w).ofLp 1 + (↑e).ofLp 2 * (↑w).ofLp 2) ^ 2 -/ linear_combination this
  have lm (i) (a b:Po) : LP i (a*b)=LP i a*b+a*LP i b := by simp [LP]; /-> ⊢ X i * (a * (pderiv (i + 1)) b + b * (pderiv (i + 1)) a) - X (i + 1) * (a * (pderiv i) b + b * (pderiv i) a) = (X i * (pderiv (i + 1)) a - X (i + 1) * (pderiv i) a) * b + a * (X i * (pderiv (i + 1)) b - X (i + 1) * (pderiv i) b) -/ ring
  have lp (i) (n:ℕ) : LP i (p^(n+1))=C (n+1:ℝ)*p^n*LP i p := by simp [LP]; /-> ⊢ X i * ((↑n + 1) * (p ^ n * (pderiv (i + 1)) p)) - X (i + 1) * ((↑n + 1) * (p ^ n * (pderiv i) p)) = (↑n + 1) * p ^ n * (X i * (pderiv (i + 1)) p - X (i + 1) * (pderiv i) p) -/ ring
  have lc (i a) : LP i (C a)=0 := by simp [LP]
  induction n using Nat.twoStepInduction with
  --> ⊢ ∫ (w : ↑Sp), ⟪↑e, ↑w⟫ ^ 0 ∂sg = 2 * π * ∫ (t : ℝ) in -1..1, t ^ 0
  | zero => simp; /-> ⊢ 4 * π = 2 * π * (1 + 1) -/ ring
  --> ⊢ ∫ (w : ↑Sp), ⟪↑e, ↑w⟫ ^ 1 ∂sg = 2 * π * ∫ (t : ℝ) in -1..1, t ^ 1
  | one => have := z p; simp only [d1,ep,integral_const_mul] at this; /-> this : -2 * ∫ (a : ↑Sp), ⟪↑e, ↑a⟫ ∂sg = 0 -/ simpa using this
  | more n a _ =>
    --> a : ∫ (w : ↑Sp), ⟪↑e, ↑w⟫ ^ n ∂sg = 2 * π * ∫ (t : ℝ) in -1..1, t ^ n
    --> a✝ : ∫ (w : ↑Sp), ⟪↑e, ↑w⟫ ^ (n + 1) ∂sg = 2 * π * ∫ (t : ℝ) in -1..1, t ^ (n + 1)
    --> ⊢ ∫ (w : ↑Sp), ⟪↑e, ↑w⟫ ^ (n + 2) ∂sg = 2 * π * ∫ (t : ℝ) in -1..1, t ^ (n + 2)
    have d (w:Sp) : ev (DP (p^(n+1+1))) w=(n+2)*((n+1)*ev p w^n-(n+3)*ev p w^(n+2)) := by
      have u := d1 w; have v := d2 w
      --> u : ev (DP p) ↑w = -2 * ev p ↑w;  v : ∑ i, ev (LP i p) ↑w ^ 2 = 1 - ev p ↑w ^ 2
      simp only [DP,lp,lm,lc]
      --> ⊢ ev (∑ x, ((0 * p ^ (n + 1) + C (↑(n + 1) + 1) * (C (↑n + 1) * p ^ n * LP x p)) * LP x p + C (↑(n + 1) + 1) * p ^ (n + 1) * LP x (LP x p))) ↑w = …
      simp [ev,DP,Fin.sum_univ_three] at u v ⊢
      --> u : (eval fun i => (↑w).ofLp i) (LP 0 (LP 0 p)) + (eval fun i => (↑w).ofLp i) (LP 1 (LP 1 p)) + (eval fun i => (↑w).ofLp i) (LP 2 (LP 2 p)) = -(2 * (eval fun i => (↑w).ofLp i) p)
      --> v : (eval fun i => (↑w).ofLp i) (LP 0 p) ^ 2 + (eval fun i => (↑w).ofLp i) (LP 1 p) ^ 2 + (eval fun i => (↑w).ofLp i) (LP 2 p) ^ 2 = 1 - (eval fun i => (↑w).ofLp i) p ^ 2
      --> ⊢ (long)
      linear_combination (n+2)*(eval (fun i=>w.1 i) p)^(n+1)*u+(n+2)*(n+1)*(eval (fun i=>w.1 i) p)^n*v
    have b := z (p^(n+1+1))
    --> b : ∫ (w : ↑Sp), ev (DP (p ^ (n + 1 + 1))) ↑w ∂sg = 0
    simp only [d,ep,integral_const_mul] at b
    --> b : (↑n + 2) * ∫ (a : ↑Sp), (↑n + 1) * ⟪↑e, ↑a⟫ ^ n - (↑n + 3) * ⟪↑e, ↑a⟫ ^ (n + 2) ∂sg = 0
    have b := (mul_eq_zero.1 b).resolve_left (by positivity)
    --> b : ∫ (a : ↑Sp), (↑n + 1) * ⟪↑e, ↑a⟫ ^ n - (↑n + 3) * ⟪↑e, ↑a⟫ ^ (n + 2) ∂sg = 0
    rw [integral_sub (by sint) (by sint),integral_const_mul,integral_const_mul,a] at b
    --> b : (↑n + 1) * (2 * π * ∫ (t : ℝ) in -1..1, t ^ n) - (↑n + 3) * ∫ (a : ↑Sp), ⟪↑e, ↑a⟫ ^ (n + 2) ∂sg = 0
    simp only [integral_pow,one_pow] at b ⊢
    --> b : (↑n + 1) * (2 * π * ((1 - (-1) ^ (n + 1)) / (↑n + 1))) - (↑n + 3) * ∫ (a : ↑Sp), ⟪↑e, ↑a⟫ ^ (n + 2) ∂sg = 0
    --> ⊢ ∫ (w : ↑Sp), ⟪↑e, ↑w⟫ ^ (n + 2) ∂sg = 2 * π * ((1 - (-1) ^ (n + 2 + 1)) / (↑(n + 2) + 1))
    push_cast; field_simp at b ⊢; /-> b : 2 * π * (1 - (-1) ^ (n + 1)) - (↑n + 3) * ∫ (a : ↑Sp), ⟪↑e, ↑a⟫ ^ (n + 2) ∂sg = 0  ⊢ (∫ (a : ↑Sp), ⟪↑e, ↑a⟫ ^ (n + 2) ∂sg) * (↑n + 2 + 1) = 2 * π * (1 - (-1) ^ (n + 2 + 1)) -/ linear_combination -b
end
lemma arch0 (e:Sp) {f:ℝ→ℝ} (h:ContinuousOn f (Set.Icc (-1) 1)) : ∫ w,f ⟪e.1,w.1⟫ ∂sg=2*π*∫ t in (-1:ℝ)..1,f t := by
  have m (w:Sp) : ⟪e.1,w.1⟫∈Set.Icc (-1:ℝ) 1 := abs_le.1 (by simpa using abs_real_inner_le_norm e.1 w.1)
  have k (p:Polynomial ℝ) : ∫ w,p.eval ⟪e.1,w.1⟫ ∂sg=2*π*∫ t in (-1:ℝ)..1,p.eval t := by
    induction p using Polynomial.induction_on' with
    --> q : Polynomial ℝ
    --> a : ∫ (w : ↑Sp), Polynomial.eval ⟪↑e, ↑w⟫ p ∂sg = 2 * π * ∫ (t : ℝ) in -1..1, Polynomial.eval t p
    --> b : ∫ (w : ↑Sp), Polynomial.eval ⟪↑e, ↑w⟫ q ∂sg = 2 * π * ∫ (t : ℝ) in -1..1, Polynomial.eval t q
    --> ⊢ ∫ (w : ↑Sp), Polynomial.eval ⟪↑e, ↑w⟫ (p + q) ∂sg = 2 * π * ∫ (t : ℝ) in -1..1, Polynomial.eval t (p + q)
    | add p q a b => simp only [Polynomial.eval_add]; rw [integral_add (by sint) (by sint),intervalIntegral.integral_add (by iint) (by iint),a,b]; /-> ⊢ (2 * π * ∫ (t : ℝ) in -1..1, Polynomial.eval t p) + 2 * π * ∫ (t : ℝ) in -1..1, Polynomial.eval t q = 2 * π * ((∫ (x : ℝ) in -1..1, Polynomial.eval x p) + ∫ (x : ℝ) in -1..1, Polynomial.eval x q) -/ ring
    --> n : ℕ;  a : ℝ
    --> ⊢ ∫ (w : ↑Sp), Polynomial.eval ⟪↑e, ↑w⟫ ((Polynomial.monomial n) a) ∂sg = 2 * π * ∫ (t : ℝ) in -1..1, Polynomial.eval t ((Polynomial.monomial n) a)
    | monomial n a => simp only [Polynomial.eval_monomial,integral_const_mul,intervalIntegral.integral_const_mul,smom]; /-> ⊢ a * (2 * π * ∫ (t : ℝ) in -1..1, t ^ n) = 2 * π * (a * ∫ (x : ℝ) in -1..1, x ^ n) -/ ring
  refine eq_of_forall_dist_le fun ε he=>?_
  --> ε : ℝ;  he : ε > 0  ⊢ dist (∫ (w : ↑Sp), f ⟪↑e, ↑w⟫ ∂sg) (2 * π * ∫ (t : ℝ) in -1..1, f t) ≤ ε
  obtain ⟨p,hp⟩ := exists_polynomial_near_of_continuousOn _ _ f h (ε/(8*π)) (by positivity)
  --> p : Polynomial ℝ;  hp : ∀ x ∈ Set.Icc (-1) 1, |Polynomial.eval x p - f x| < ε / (8 * π)
  have a := norm_integral_le_of_norm_le_const (μ:=sg) (f:=fun w=>p.eval ⟪e.1,w.1⟫-f ⟪e.1,w.1⟫) (.of_forall fun w=>(hp _ (m w)).le)
  --> a : ‖∫ (x : ↑Sp), Polynomial.eval ⟪↑e, ↑x⟫ p - f ⟪↑e, ↑x⟫ ∂sg‖ ≤ ε / (8 * π) * sg.real Set.univ
  have b := intervalIntegral.norm_integral_le_of_norm_le_const (a:= -1) (b:=1) (f:=fun t=>p.eval t-f t) (fun t ht=>(hp t (by rw [Set.uIoc_of_le (by norm_num)] at ht; exact ⟨ht.1.le,ht.2⟩)).le)
  --> b : ‖∫ (x : ℝ) in -1..1, Polynomial.eval x p - f x‖ ≤ ε / (8 * π) * |1 - -1|
  rw [integral_sub (by sint) (by exact si (h.comp_continuous (by fun_prop) m)),k,sgu] at a
  --> a : ‖(2 * π * ∫ (t : ℝ) in -1..1, Polynomial.eval t p) - ∫ (a : ↑Sp), f ⟪↑e, ↑a⟫ ∂sg‖ ≤ ε / (8 * π) * (4 * π)
  rw [intervalIntegral.integral_sub (by iint) (h.intervalIntegrable_of_Icc (by norm_num))] at b
  --> b : ‖(∫ (x : ℝ) in -1..1, Polynomial.eval x p) - ∫ (x : ℝ) in -1..1, f x‖ ≤ ε / (8 * π) * |1 - -1|
  have : ε/(8*π)*(8*π)=ε := by field_simp
  rw [show |(1:ℝ)- -1|=2 by norm_num] at b
  --> b : ‖(∫ (x : ℝ) in -1..1, Polynomial.eval x p) - ∫ (x : ℝ) in -1..1, f x‖ ≤ ε / (8 * π) * 2
  simp only [Real.dist_eq,Real.norm_eq_abs,abs_le] at a b ⊢
  --> a : -(ε / (8 * π) * (4 * π)) ≤ … ∧ (2 * π * ∫ (t : ℝ) in -1..1, Polynomial.eval t p) - ∫ (a : ↑Sp), f ⟪↑e, ↑a⟫ ∂sg ≤ ε / (8 * π) * (4 * π)
  --> b : -(ε / (8 * π) * 2) ≤ … ∧ (∫ (x : ℝ) in -1..1, Polynomial.eval x p) - ∫ (x : ℝ) in -1..1, f x ≤ ε / (8 * π) * 2
  --> ⊢ -ε ≤ ∫ (w : ↑Sp), f ⟪↑e, ↑w⟫ ∂sg - 2 * π * ∫ (t : ℝ) in -1..1, f t ∧ ∫ (w : ↑Sp), f ⟪↑e, ↑w⟫ ∂sg - 2 * π * ∫ (t : ℝ) in -1..1, f t ≤ ε
  constructor <;> nlinarith [pi_pos,a.1,a.2,b.1,b.2]
lemma arch (x:Space) (hx:0<‖x‖) {s:ℝ} (hs:0< s) (k:ℝ→ℝ) (h:ContinuousOn k (Set.Ici |‖x‖-s|)) :
    ∫ w,k ‖x-s • w.1‖ ∂sg=2*π/(‖x‖*s)*∫ d in |‖x‖-s|..‖x‖+s,d*k d := by
  let e : Sp := ⟨‖x‖⁻¹ • x,by simp [norm_smul,hx.ne']⟩
  have a (w:Sp) : ‖x-s • w.1‖=√(‖x‖^2+s^2-2*‖x‖*s*⟪e.1,w.1⟫) := by
    rw [← sqrt_sq (norm_nonneg (x-_)),norm_sub_sq_real,spr _ hs.le]; congr 1
    --> ⊢ ‖x‖ ^ 2 - 2 * ⟪x, s • ↑w⟫ + s ^ 2 = ‖x‖ ^ 2 + s ^ 2 - 2 * ‖x‖ * s * ⟪↑e, ↑w⟫
    simp only [e,real_inner_smul_left,real_inner_smul_right]; field_simp; /-> ⊢ ‖x‖ ^ 2 - 2 * s * ⟪x, ↑w⟫ + s ^ 2 = ‖x‖ ^ 2 + s ^ 2 - 2 * s * ⟪x, ↑w⟫ -/ ring
  simp only [a]; clear a; clear_value e
  --> ⊢ ∫ (w : ↑Sp), k √(‖x‖ ^ 2 + s ^ 2 - 2 * ‖x‖ * s * ⟪↑e, ↑w⟫) ∂sg = …
  generalize ‖x‖=r at *
  --> r : ℝ;  hx : 0 < r;  h : ContinuousOn k (Set.Ici |r - s|)
  --> ⊢ ∫ (w : ↑Sp), k √(r ^ 2 + s ^ 2 - 2 * r * s * ⟪↑e, ↑w⟫) ∂sg = 2 * π / (r * s) * ∫ (d : ℝ) in |r - s|..r + s, d * k d
  have c : ContinuousOn (fun t=>k √(r^2+s^2-2*r*s*t)) (Set.Iic 1) := h.comp (by fun_prop) fun t ht=>abs_le_sqrt (by have : t≤1:=ht; /-> t : ℝ;  ht : t ∈ Set.Iic 1  ⊢ (r - s) ^ 2 ≤ r ^ 2 + s ^ 2 - 2 * r * s * t -/ nlinarith [mul_pos hx hs])
  rw [arch0 e (c.mono Set.Icc_subset_Iic_self)]
  --> ⊢ 2 * π * ∫ (t : ℝ) in -1..1, k √(r ^ 2 + s ^ 2 - 2 * r * s * t) = …
  have le : |r-s|≤ r+s := abs_le.2 ⟨by linarith,by linarith⟩
  have b := intervalIntegral.integral_comp_mul_deriv' (a:=|r-s|) (b:=r+s) (f:=fun d=>(r^2+s^2-d^2)/(2*r*s)) (fun d _=>((hasDerivAt_pow 2 d).const_sub _).div_const _) (by fun_prop) (c.mono (by
    --> ⊢ (fun d => (r ^ 2 + s ^ 2 - d ^ 2) / (2 * r * s)) '' Set.uIcc |r - s| (r + s) ⊆ Set.Iic 1
    rintro _ ⟨d,hd,rfl⟩; rw [Set.uIcc_of_le le] at hd
    --> d : ℝ;  hd : d ∈ Set.Icc |r - s| (r + s)
    --> ⊢ (fun d => (r ^ 2 + s ^ 2 - d ^ 2) / (2 * r * s)) d ∈ Set.Iic 1
    simp only [Set.mem_Iic]; rw [div_le_one (by positivity)]; /-> ⊢ r ^ 2 + s ^ 2 - d ^ 2 ≤ 2 * r * s -/ nlinarith [hd.1,abs_nonneg (r-s),sq_abs (r-s)]))
  --> b : ∫ (x : ℝ) in |r - s|..r + s, ((fun t => k √(r ^ 2 + s ^ 2 - 2 * r * s * t)) ∘ fun d => (r ^ 2 + s ^ 2 - d ^ 2) / (2 * r * s)) x * (-(↑2 * x ^ (2 - 1)) / (2 * r * s)) = ∫ (x : ℝ) in (r ^ 2 + s ^ 2 - |r - s| ^ 2) / (2 * r * s)..(r ^ 2 + s ^ 2 - (r + s) ^ 2) / (2 * r * s), k √(r ^ 2 + s ^ 2 - 2 * r * s * x)
  rw [show (r^2+s^2-|r-s|^2)/(2*r*s)=1 by rw [sq_abs]; field_simp; ring,show (r^2+s^2-(r+s)^2)/(2*r*s)= -1 by field_simp; ring] at b
  --> b : … = ∫ (x : ℝ) in 1..-1, k √(r ^ 2 + s ^ 2 - 2 * r * s * x)
  rw [intervalIntegral.integral_symm 1,← b,← intervalIntegral.integral_neg,← intervalIntegral.integral_const_mul,← intervalIntegral.integral_const_mul]
  --> ⊢ ∫ (x : ℝ) in |r - s|..r + s, 2 * π * -(((fun t => k √(r ^ 2 + s ^ 2 - 2 * r * s * t)) ∘ fun d => (r ^ 2 + s ^ 2 - d ^ 2) / (2 * r * s)) x * (-(↑2 * x ^ (2 - 1)) / (2 * r * s))) = ∫ (x : ℝ) in |r - s|..r + s, 2 * π / (r * s) * (x * k x)
  refine intervalIntegral.integral_congr fun d hd=>?_
  --> d : ℝ;  hd : d ∈ Set.uIcc |r - s| (r + s)
  --> ⊢ 2 * π * -(… d * (-(↑2 * d ^ (2 - 1)) / (2 * r * s))) = 2 * π / (r * s) * (d * k d)
  rw [Set.uIcc_of_le le] at hd
  --> hd : d ∈ Set.Icc |r - s| (r + s)
  simp only [Function.comp]
  --> ⊢ 2 * π * -(k √(r ^ 2 + s ^ 2 - 2 * r * s * ((r ^ 2 + s ^ 2 - d ^ 2) / (2 * r * s))) * (-(↑2 * d ^ (2 - 1)) / (2 * r * s))) = 2 * π / (r * s) * (d * k d)
  rw [mul_div_cancel₀ _ (by positivity),sub_sub_cancel,sqrt_sq ((abs_nonneg _).trans hd.1)]
  --> ⊢ 2 * π * -(k d * (-(↑2 * d ^ (2 - 1)) / (2 * r * s))) = 2 * π / (r * s) * (d * k d)
  norm_num; /-> ⊢ -(2 * π * (k d * (-(2 * d) / (2 * r * s)))) = 2 * π / (r * s) * (d * k d) -/ field_simp
abbrev Cf (n:ℕ) := Fin n→Space
def ins {n} (i:Fin (n+1)) (y:Space) (z:Cf n) : Cf (n+1) := i.insertNth y z
@[simp] lemma ins1 {n} (i:Fin (n+1)) (y z) : ins i y z i=y := by simp [ins]
@[simp] lemma ins2 {n} (i:Fin (n+1)) (y z j) : ins i y z (i.succAbove j)=z j := by simp [ins]
abbrev PM (ν:Measure Space) (n:ℕ) : Measure (Cf n) := Measure.pi fun _=>ν
lemma slic {n} {ν:Measure Space} [SigmaFinite ν] (i:Fin (n+1)) {F:Cf (n+1)→ℝ} (h:Integrable F (PM ν _)) :
    Integrable (fun z=>∫ y,F (ins i y z) ∂ν) (PM ν n) ∧ ∫ x,F x ∂PM ν _=∫ z,∫ y,F (ins i y z) ∂ν ∂PM ν n := by
  have m := (measurePreserving_piFinSuccAbove (fun _=>ν) i).symm
  --> m : MeasurePreserving (⇑(MeasurableEquiv.piFinSuccAbove (fun x => Space) i).symm) (ν.prod (Measure.pi fun j => ν)) (Measure.pi fun x => ν)
  have a := (m.integrable_comp_emb (MeasurableEquiv.measurableEmbedding _)).2 h
  --> a : Integrable (F ∘ ⇑(MeasurableEquiv.piFinSuccAbove (fun x => Space) i).symm) (ν.prod (Measure.pi fun j => ν))
  exact ⟨a.integral_prod_right,(m.integral_comp' F).symm.trans (integral_prod_symm _ a)⟩
lemma slv {n} (i:Fin (n+1)) {F:Cf (n+1)→ℝ} (h:Integrable F) :
    Integrable (fun z=>∫ y,F (ins i y z)) ∧ ∫ x,F x=∫ z,∫ y,F (ins i y z) := slic (ν:=volume) i h
abbrev nu (R:ℝ) : Measure Space := volume.restrict (Bl R)
instance (R) : IsFiniteMeasure (nu R) := isFiniteMeasure_restrict.2 measure_ball_lt_top.ne
lemma sing0 : IntegrableOn (fun x:Space=>1/‖x‖) (Bl 1) := by
  rw [integrableOn_fun_norm_addHaar volume (f:=fun r=>1/r)]
  --> ⊢ IntegrableOn (fun y => y ^ (Module.finrank ℝ Space - 1) • (1 / y)) (Set.Ioo 0 1) volume
  refine (continuous_id.integrableOn_Icc.mono_set Set.Ioo_subset_Icc_self).congr_fun (fun x h=>?_) measurableSet_Ioo
  --> x : ℝ;  h : x ∈ Set.Ioo 0 1  ⊢ id x = x ^ (Module.finrank ℝ Space - 1) • (1 / x)
  simp [sq]
lemma singb (x:Space) : ‖1/‖x‖‖≤1+(Bl 1).indicator (fun x=>1/‖x‖) x := by
  by_cases h:‖x‖<1 <;> simp [Set.indicator,h]
  --> h : ¬‖x‖ < 1  ⊢ ‖x‖⁻¹ ≤ 1
  exact inv_le_one_of_one_le₀ (not_lt.1 h)
lemma sing1 (R) (c:Space) : Integrable (fun x=>1/‖x-c‖) (nu R) :=
  ((integrable_const 1).add ((sing0.integrable_indicator measurableSet_ball).comp_sub_right c).restrict).mono' (Measurable.aestronglyMeasurable (by fun_prop)) (.of_forall fun x=>singb _)
lemma sing {α} [MeasurableSpace α] (μ:Measure α) [IsFiniteMeasure μ] (R) {c:α→Space} (h:Measurable c) : Integrable (fun p:Space×α=>1/‖p.1-c p.2‖) ((nu R).prod μ) := by
  have m : StronglyMeasurable (fun p:Space×α=>1/‖p.1-c p.2‖) := Measurable.stronglyMeasurable (by fun_prop)
  refine (integrable_prod_iff' m.aestronglyMeasurable).2 ⟨.of_forall fun z=>sing1 R (c z),?_⟩
  --> ⊢ Integrable (fun y => ∫ (x : Space), ‖1 / ‖(x, y).1 - c (x, y).2‖‖ ∂nu R) μ
  refine .of_bound m.norm.integral_prod_left'.aestronglyMeasurable ((∫ _,(1:ℝ) ∂nu R)+∫ x,(Bl 1).indicator (fun x=>1/‖x‖) x) (.of_forall fun z=>?_)
  --> z : α
  --> ⊢ ‖∫ (x : Space), ‖1 / ‖(x, z).1 - c (x, z).2‖‖ ∂nu R‖ ≤ ∫ (x : Space), 1 ∂nu R + ∫ (x : Space), (Bl 1).indicator (fun x => 1 / ‖x‖) x
  have i := (sing0.integrable_indicator measurableSet_ball).comp_sub_right (c z)
  --> i : Integrable (fun t => (Bl 1).indicator (fun x => 1 / ‖x‖) (t - c z)) volume
  refine (norm_integral_le_of_norm_le ((integrable_const 1).add i.restrict) (.of_forall fun x=>by rw [norm_norm]; exact singb _)).trans ?_
  --> ⊢ ∫ (x : Space) in Bl R, ((fun x => 1) + fun t => (Bl 1).indicator (fun x => 1 / ‖x‖) (t - c z)) x ≤ …
  rw [integral_add' (integrable_const _) i.restrict,← integral_sub_right_eq_self (μ:=volume) ((Bl 1).indicator _) (c z)]
  --> ⊢ (∫ (a : Space) in Bl R, 1) + ∫ (a : Space) in Bl R, (Bl 1).indicator (fun x => 1 / ‖x‖) (a - c z) ≤ ∫ (x : Space), 1 ∂nu R + ∫ (x : Space), (Bl 1).indicator (fun x => 1 / ‖x‖) (x - c z)
  exact add_le_add le_rfl (setIntegral_le_integral i (.of_forall fun x=>Set.indicator_nonneg (fun _ _=>by positivity) _))
lemma sing2 {n} (R) {i j:Fin (n+1)} (h:j≠i) : Integrable (fun x:Cf (n+1)=>1/‖x i-x j‖) (PM (nu R) _) := by
  obtain ⟨j,rfl⟩ := Fin.exists_succAbove_eq h
  --> j : Fin n;  h : i.succAbove j ≠ i
  --> ⊢ Integrable (fun x => 1 / ‖x i - x (i.succAbove j)‖) (PM (nu R) (n + 1))
  exact (measurePreserving_piFinSuccAbove (fun _=>nu R) i).integrable_comp_of_integrable (sing (PM (nu R) n) R (measurable_pi_apply j))
lemma pmb (n) {R:ℝ} (h:0<R) : PM (nu R) n=volume.restrict (Metric.ball 0 R) := by
  rw [ball_pi _ h,volume_pi,Measure.restrict_pi_pi]; /-> ⊢ PM (nu R) n = Measure.pi fun i => volume.restrict (Metric.ball (0 i) R) -/ rfl
lemma locb {E} [NormedAddCommGroup E] [MeasureSpace E] {w:E→ℝ} (h:∀ R>0,IntegrableOn w (Metric.ball 0 R)) : LocallyIntegrable w :=
  fun x=>⟨_,Metric.isOpen_ball.mem_nhds (by simp),h (‖x‖+1) (by positivity)⟩
lemma locm {n} {w ψ:Cf n→ℝ} (h:∀ R,Integrable w (PM (nu R) n)) (c:Continuous ψ) (s:HasCompactSupport ψ) : Integrable fun x=>w x*ψ x^2 :=
  (locb fun R r=>by rw [IntegrableOn,← pmb n r]; exact h R).integrable_smul_right_of_hasCompactSupport (c.pow 2) (s.comp_left (g:=fun t:ℝ=>t^2) (by simp))
lemma iev {n R} {w:Space→ℝ} (h:Integrable w (nu R)) (i:Fin n) : Integrable (fun x=>w (x i)) (PM (nu R) n) := integrable_comp_eval (μ:=fun _=>nu R) h
lemma pauli {n} {ψ:Cf (n+1)→ℝ} {φ:Space→ℝ} (mψ:Measurable ψ) (mφ:Measurable φ) (iψ:∫ x,ψ x^2=1) (iφ:Integrable fun x=>φ x^2) :
    (∀ i,Integrable fun z=>(∫ y,φ y*ψ (ins i y z))^2) ∧ ∀ s:Finset (Fin (n+1)),(∀ i∈s,∀ j∈s,i≠j→∀ x,ψ (x∘Equiv.swap i j)= -ψ x)→
    ∑ i∈s,∫ z,(∫ y,φ y*ψ (ins i y z))^2≤∫ y,φ y^2 := by
  let F (X:Cf (n+2)) := φ (X 0)*ψ (fun k=>X k.succ)
  let T (i:Fin (n+1)) (X:Cf (n+2)) : Cf (n+2) := X∘Equiv.swap 0 i.succ
  have mp (i) : MeasurePreserving (T i) := volume_preserving_arrowCongr' (Equiv.swap 0 i.succ) (MeasurableEquiv.refl Space) (.id _)
  have tt (i X) : T i (T i X)=X := by funext k; /-> k : Fin (n + 2)  ⊢ T i (T i X) k = X k -/ simp [T]
  have it (i) (G:Cf (n+2)→ℝ) : ∫ X,G (T i X)=∫ X,G X := (mp i).integral_comp (MeasurableEquiv.ofInvolutive (T i) (tt i) (mp i).measurable).measurableEmbedding G
  have i2 : Integrable fun X=>F X^2 := by
    simp only [F,mul_pow]
    --> ⊢ Integrable (fun X => φ (X 0) ^ 2 * (ψ fun k => X k.succ) ^ 2) volume
    exact (volume_preserving_piFinSuccAbove (fun _:Fin (n+2)=>Space) 0).integrable_comp_of_integrable (iφ.mul_prod (integrable_of_integral_eq_one iψ))
  have l : MemLp F 2 := (memLp_two_iff_integrable_sq (Measurable.aestronglyMeasurable (by fun_prop))).2 i2
  have lt (i) : MemLp (fun X=>F (T i X)) 2 := l.comp_measurePreserving (mp i)
  have a (i) : Integrable fun X=>F X*F (T i X) := l.integrable_mul (lt i)
  have b (i j) : Integrable fun X=>F (T i X)*F (T j X) := (lt i).integrable_mul (lt j)
  have n0 : ∫ X,F X^2=∫ y,φ y^2 := by rw [(slv 0 i2).2]; /-> ⊢ ∫ (z : Cf (n + 1)) (y : Space), F (ins 0 y z) ^ 2 = ∫ (y : Space), φ y ^ 2 -/ simp [F,ins,mul_pow,integral_mul_const,integral_const_mul,iψ]
  have e (i z) : ∫ u,∫ y,F (ins 0 y (ins i u z))*F (T i (ins 0 y (ins i u z)))=(∫ y,φ y*ψ (ins i y z))^2 := by
    have p (y u) : F (T i (ins 0 y (ins i u z)))=φ u*ψ (ins i y z) := by
      simp only [F]; congr 2
      --> ⊢ T i (ins 0 y (ins i u z)) 0 = u
      · simp [T,ins]
      --> ⊢ (fun k => T i (ins 0 y (ins i u z)) k.succ) = ins i y z
      · funext k
        --> k : Fin (n + 1)  ⊢ T i (ins 0 y (ins i u z)) k.succ = ins i y z k
        by_cases h:k=i
        --> h : k = i
        · simp [h,T,ins]
        --> h : ¬k = i
        · obtain ⟨k,rfl⟩:=Fin.exists_succAbove_eq h; /-> k : Fin n;  h : ¬i.succAbove k = i  ⊢ T i (ins 0 y (ins i u z)) (i.succAbove k).succ = ins i y z (i.succAbove k) -/ simp [T,ins,Equiv.swap_apply_def]
    simp only [p]; rw [sq,← integral_mul_const]; congr 1; ext u; rw [← integral_const_mul]; congr 1; ext y
    --> u y : Space
    --> ⊢ F (ins 0 y (ins i u z)) * (φ u * ψ (ins i y z)) = φ u * ψ (ins i u z) * (φ y * ψ (ins i y z))
    simp [F,ins]; /-> ⊢ (φ y * ψ fun k => i.insertNth u z k) * (φ u * ψ (i.insertNth y z)) = φ u * ψ (i.insertNth u z) * (φ y * ψ (i.insertNth y z)) -/ ring
  have k (i) := slv i (slv 0 (a i)).1
  --> k : ∀ (i : Fin (n + 1)), Integrable (fun z => ∫ (y : Space) (y_1 : Space), F (ins 0 y_1 (ins i y z)) * F (T i (ins 0 y_1 (ins i y z)))) volume ∧ ∫ (x : Cf (n + 1)) (y : Space), F (ins 0 y x) * F (T i (ins 0 y x)) = ∫ (z : Cf n) (y : Space) (y_1 : Space), F (ins 0 y_1 (ins i y z)) * F (T i (ins 0 y_1 (ins i y z)))
  simp only [e,← (slv 0 (a _)).2] at k
  --> k : ∀ (i : Fin (n + 1)), Integrable (fun z => (∫ (y : Space), φ y * ψ (ins i y z)) ^ 2) volume ∧ ∫ (x : Cf (n + 1 + 1)), F x * F (T i x) = ∫ (z : Cf n), (∫ (y : Space), φ y * ψ (ins i y z)) ^ 2
  refine ⟨fun i=>(k i).1,fun s hs=>?_⟩
  --> s : Finset (Fin (n + 1))
  --> hs : ∀ i ∈ s, ∀ j ∈ s, i ≠ j → ∀ (x : Fin (n + 1) → Space), ψ (x ∘ ⇑(Equiv.swap i j)) = -ψ x
  simp only [← (k _).2,← n0]
  --> ⊢ ∑ x ∈ s, ∫ (x_1 : Cf (n + 1 + 1)), F x_1 * F (T x x_1) ≤ ∫ (X : Cf (n + 2)), F X ^ 2
  have o (i) (hi:i∈s) (j) (hj:j∈s) : ∫ X,F (T i X)*F (T j X)=(if j=i then (∫ X,F X^2)+∫ X,F X*F (T j X) else 0)-∫ X,F X*F (T j X) := by
    by_cases h:j=i
    --> h : j = i
    · simp [h,sq,it i (fun X=>F X*F X)]
    --> h : ¬j = i
    rw [if_neg h,zero_sub,← it i,← integral_neg]; congr 1; ext X
    --> X : Cf (n + 2)  ⊢ F (T i (T i X)) * F (T j (T i X)) = -(F X * F (T j X))
    rw [tt,← mul_neg]; congr 1
    --> ⊢ F (T j (T i X)) = -F (T j X)
    simp only [F]; rw [← mul_neg,← hs j hj i hi h]; congr 2
    --> ⊢ T j (T i X) 0 = T j X 0
    · simp [T,Equiv.swap_apply_def,h]
    --> ⊢ (fun k => T j (T i X) k.succ) = (fun k => T j X k.succ) ∘ ⇑(Equiv.swap j i)
    · funext m
      --> m : Fin (n + 1)  ⊢ T j (T i X) m.succ = ((fun k => T j X k.succ) ∘ ⇑(Equiv.swap j i)) m
      by_cases u:m=j <;> by_cases v:m=i <;> simp [T,Equiv.swap_apply_def,h,Ne.symm h,u,v]
  have A := (integrable_finset_sum s fun i _=>a i).const_mul 2
  --> A : Integrable (fun x => 2 * ∑ i ∈ s, F x * F (T i x)) volume
  have q := integral_mono (A.sub i2) (integrable_finset_sum s fun i _=>integrable_finset_sum s fun j _=>b i j) (fun X=>by
    --> X : Cf (n + 2)
    --> ⊢ ((fun x => 2 * ∑ i ∈ s, F x * F (T i x)) - fun X => F X ^ 2) X ≤ ∑ i ∈ s, ∑ i_1 ∈ s, F (T i X) * F (T i_1 X)
    simp only [Pi.sub_apply,← mul_sum,← sum_mul]; /-> ⊢ 2 * (F X * ∑ i ∈ s, F (T i X)) - F X ^ 2 ≤ (∑ i ∈ s, F (T i X)) * ∑ i ∈ s, F (T i X) -/ nlinarith only [sq_nonneg (F X-∑ i∈s,F (T i X))])
  --> q : ∫ (x : Cf (n + 2)), ((fun x => 2 * ∑ i ∈ s, F x * F (T i x)) - fun X => F X ^ 2) x ≤ ∫ (x : Cf (n + 2)), ∑ i ∈ s, ∑ i_1 ∈ s, F (T i x) * F (T i_1 x)
  rw [integral_sub' A i2,integral_const_mul,iss _ _ fun i _ j _=>b i j,integral_finset_sum _ fun i _=>a i,sum_congr rfl fun i hi=>sum_congr rfl (o i hi)] at q
  --> q : (2 * ∑ i ∈ s, ∫ (a : Cf (n + 2)), F a * F (T i a)) - ∫ (a : Cf (n + 2)), F a ^ 2 ≤ ∑ i ∈ s, ∑ x ∈ s, ((if x = i then (∫ (X : Cf (n + 2)), F X ^ 2) + ∫ (X : Cf (n + 2)), F X * F (T x X) else 0) - ∫ (X : Cf (n + 2)), F X * F (T x X))
  simp [sum_add_distrib] at q
  --> q : 2 * … ≤ (((↑(#s) * ∫ (a : Cf (n + 2)), F a ^ 2) + ∑ i ∈ s, ∫ (a : Cf (n + 2)), F a * F (T i a)) - ↑(#s) * ∑ i ∈ s, ∫ (a : Cf (n + 2)), F a * F (T i a)) + ∫ (a : Cf (n + 2)), F a ^ 2
  have : (0:ℝ)≤ s.card := by positivity
  nlinarith only [q,this]
def gr (f:Space→ℝ) (y:Space) := ∑ k,fderiv ℝ f y (ee k)^2/2
lemma dint {E} [NormedAddCommGroup E] [NormedSpace ℝ E] [MeasureSpace E] [BorelSpace E] [IsFiniteMeasureOnCompacts (volume:Measure E)] {f:E→ℝ} (c:ContDiff ℝ 1 f) (s:HasCompactSupport f) (v:Fin 3→E) : Integrable fun x=>∑ k,fderiv ℝ f x (v k)^2/2 := by
  have := c.continuous_fderiv one_ne_zero
  --> this : Continuous[PseudoMetricSpace.toUniformSpace.toTopologicalSpace, _] (fderiv ℝ f)
  exact Continuous.integrable_of_hasCompactSupport (by fun_prop) ((s.fderiv ℝ).comp_left (g:=fun L:E→L[ℝ]ℝ=>∑ k,L (v k)^2/2) (by simp))
lemma lowN {n up:ℕ} {nuc} {ι} [Fintype ι] (φ:ι→Space→ℝ) (V:Space→ℝ) (C:ℝ) (m:∀ a,Measurable (φ a)) (q:∀ a,Integrable fun x=>φ a x^2)
    (iV:∀ R,Integrable V (nu R)) (iP:∀ R,Integrable (molecule (n+1) up nuc).potential (PM (nu R) _))
    (hP:∀ᵐ x:Cf (n+1),C+∑ i,V (x i)≤(molecule (n+1) up nuc).potential x)
    (h:∀ f,ContDiff ℝ 1 f→HasCompactSupport f→0≤(∫ y,gr f y+V y*f y^2)+∑ a,(∫ y,φ a y*f y)^2)
    {ψ} (st:(molecule (n+1) up nuc).IsState ψ) : C-2*∑ a,∫ y,φ a y^2≤(molecule (n+1) up nuc).energy ψ := by
  obtain ⟨c,s,p,no⟩:=st
  --> c : ContDiff ℝ (↑⊤) ψ;  s : HasCompactSupport ψ;  p : (molecule (n + 1) up nuc).Allowed ψ
  --> no : ∫ (x : Fin (n + 1) → Space), ψ x ^ 2 = 1
  have c : ContDiff ℝ 1 ψ := c.of_le (by simp)
  have P (a) := pauli c.continuous.measurable (m a) no (q a)
  --> P : ∀ (a : ι), (∀ (i : Fin (n + 1)), Integrable (fun z => (∫ (y : Space), φ a y * ψ (ins i y z)) ^ 2) volume) ∧ ∀ (s : Finset (Fin (n + 1))), (∀ i ∈ s, ∀ j ∈ s, i ≠ j → ∀ (x : Fin (n + 1) → Space), ψ (x ∘ ⇑(Equiv.swap i j)) = -ψ x) → ∑ i ∈ s, ∫ (z : Cf n), (∫ (y : Space), φ a y * ψ (ins i y z)) ^ 2 ≤ ∫ (y : Space), φ a y ^ 2
  let K (i:Fin (n+1)) (x) := ∑ k,fderiv ℝ ψ x (Pi.single i (ee k))^2/2
  have iK (i) : Integrable (K i) := dint c s _
  have iv (i) := locm (fun R=>iev (iV R) i) c.continuous s
  --> iv : ∀ (i : Fin (n + 1)), Integrable (fun x => V (x i) * ψ x ^ 2) volume
  have A (i) : 0≤(∫ x,K i x)+(∫ x,V (x i)*ψ x^2)+∑ a,∫ z,(∫ y,φ a y*ψ (ins i y z))^2 := by
    have u := slv i ((iK i).add (iv i))
    --> u : Integrable (fun z => ∫ (y : Space), (K i + fun x => V (x i) * ψ x ^ 2) (ins i y z)) volume ∧ ∫ (x : Cf (n + 1)), (K i + fun x => V (x i) * ψ x ^ 2) x = ∫ (z : Cf n) (y : Space), (K i + fun x => V (x i) * ψ x ^ 2) (ins i y z)
    rw [← integral_add' (iK i) (iv i),u.2,← integral_finset_sum _ fun a _=>(P a).1 i,← integral_add u.1 (integrable_finset_sum _ fun a _=>(P a).1 i)]
    --> ⊢ 0 ≤ ∫ (a : Cf n), (∫ (y : Space), (K i + fun x => V (x i) * ψ x ^ 2) (ins i y a)) + ∑ i_1, (∫ (y : Space), φ i_1 y * ψ (ins i y a)) ^ 2
    refine integral_nonneg fun z=>?_
    --> z : Cf n
    --> ⊢ 0 z ≤ (∫ (y : Space), (K i + fun x => V (x i) * ψ x ^ 2) (ins i y z)) + ∑ i_1, (∫ (y : Space), φ i_1 y * ψ (ins i y z)) ^ 2
    let L := ContinuousLinearMap.single ℝ (fun _:Fin (n+1)=>Space) i
    have e : (fun y=>ins i y z)=fun y=>L y+ins i 0 z := by
      funext y k; /-> y : Space;  k : Fin (n + 1)  ⊢ ins i y z k = (L y + ins i 0 z) k -/ induction k using i.succAboveCases <;> simp [L]
    have d (y) : HasFDerivAt (fun y=>ins i y z) L y := by rw [e]; /-> ⊢ HasFDerivAt (fun y => L y + ins i 0 z) L y -/ exact L.hasFDerivAt.add_const _
    have D (y) : fderiv ℝ (fun y=>ψ (ins i y z)) y=_ := ((c.differentiable one_ne_zero _).hasFDerivAt.comp y (d y)).fderiv
    --> D : ∀ (y : Space), fderiv ℝ (fun y => ψ (ins i y z)) y = fderiv ℝ ψ (ins i y z) ∘SL L
    have := h (fun y=>ψ (ins i y z)) (c.comp (by rw [e]; fun_prop)) (.intro (s.isCompact.image (continuous_apply i)) fun y hy=>image_eq_zero_of_notMem_tsupport (f:=ψ) fun k=>hy ⟨_,k,by simp⟩)
    --> this : 0 ≤ (∫ (y : Space), gr (fun y => ψ (ins i y z)) y + V y * ψ (ins i y z) ^ 2) + ∑ a, (∫ (y : Space), φ a y * ψ (ins i y z)) ^ 2
    simpa [gr,D,K,L] using this
  have B (a) : ∑ i,∫ z,(∫ y,φ a y*ψ (ins i y z))^2≤2*∫ y,φ a y^2 := by
    rw [← sum_filter_add_sum_filter_not univ (fun i:Fin (n+1)=>i.1<up),two_mul]
    --> ⊢ (∑ x with ↑x < up, ∫ (z : Cf n), (∫ (y : Space), φ a y * ψ (ins x y z)) ^ 2) + ∑ x with ¬↑x < up, ∫ (z : Cf n), (∫ (y : Space), φ a y * ψ (ins x y z)) ^ 2 ≤ (∫ (y : Space), φ a y ^ 2) + ∫ (y : Space), φ a y ^ 2
    apply add_le_add <;> refine (P a).2 _ fun i hi j hj ne=>p i j ne ?_ <;> simp at hi hj <;> omega
  have A := sum_nonneg (s:=univ) fun i _=>A i
  --> A : 0 ≤ ∑ i, (… + …)
  have B := sum_le_sum (s:=univ) fun i _=>B i
  --> B : ∑ i, ∑ i_1, ∫ (z : Cf n), (∫ (y : Space), φ i y * ψ (ins i_1 y z)) ^ 2 ≤ ∑ i, 2 * ∫ (y : Space), φ i y ^ 2
  rw [sum_comm,← mul_sum] at B
  --> B : ∑ y, ∑ x, ∫ (z : Cf n), (∫ (y_1 : Space), φ x y_1 * ψ (ins y y_1 z)) ^ 2 ≤ 2 * ∑ i, ∫ (y : Space), φ i y ^ 2
  simp only [sum_add_distrib] at A
  --> A : 0 ≤ ((∑ x, ∫ (x_1 : Fin (n + 1) → Space), K x x_1) + ∑ x, ∫ (x_1 : Fin (n + 1) → Space), V (x_1 x) * ψ x_1 ^ 2) + ∑ x, ∑ a, ∫ (z : Cf n), (∫ (y : Space), φ a y * ψ (ins x y z)) ^ 2
  have ip := locm iP c.continuous s
  --> ip : Integrable (fun x => (molecule (n + 1) up nuc).potential x * ψ x ^ 2) volume
  have i1 := (integrable_of_integral_eq_one no).const_mul C
  --> i1 : Integrable (fun x => C * ψ x ^ 2) volume
  have i2 := integrable_finset_sum univ fun i _=>iv i
  --> i2 : Integrable (fun a => ∑ i, V (a i) * ψ a ^ 2) volume
  have D := integral_mono_ae (i1.add i2) ip (hP.mono fun x hx=>by simp only [Pi.add_apply,← sum_mul,← add_mul]; /-> x : Cf (n + 1);  hx : C + ∑ i, V (x i) ≤ (molecule (n + 1) up nuc).potential x  ⊢ (C + ∑ i, V (x i)) * ψ x ^ 2 ≤ (molecule (n + 1) up nuc).potential x * ψ x ^ 2 -/ gcongr)
  --> D : ∫ (x : Fin (n + 1) → Space), ((fun x => C * ψ x ^ 2) + fun a => ∑ i, V (a i) * ψ a ^ 2) x ≤ ∫ (x : Fin (n + 1) → Space), (molecule (n + 1) up nuc).potential x * ψ x ^ 2
  rw [integral_add' i1 i2,integral_const_mul,no,integral_finset_sum _ fun i _=>iv i] at D
  --> D : C * 1 + ∑ i, ∫ (a : Cf (n + 1)), V (a i) * ψ a ^ 2 ≤ …
  have e (x) : kinetic (molecule (n+1) up nuc).mass ψ x=∑ i,K i x := by simp [kinetic,molecule,K,ee]
  simp only [Particles.energy,e]
  --> ⊢ … ≤ ∫ (x : Fin (n + 1) → Space), ∑ i, K i x + (molecule (n + 1) up nuc).potential x * ψ x ^ 2
  rw [integral_add (integrable_finset_sum _ fun i _=>iK i) ip,integral_finset_sum _ fun i _=>iK i]
  --> ⊢ … ≤ (∑ i, ∫ (a : Fin (n + 1) → Space), K i a) + ∫ (a : Fin (n + 1) → Space), (molecule (n + 1) up nuc).potential a * ψ a ^ 2
  linarith
macro "ilin" loc:(Lean.Parser.Tactic.location)? : tactic => `(tactic| simp (disch:=iint) only [intervalIntegral.integral_add,intervalIntegral.integral_sub,intervalIntegral.integral_const_mul,intervalIntegral.integral_div,intervalIntegral.integral_const,smul_eq_mul] $[$loc]?)
lemma imo {f g:ℝ→ℝ} {a b:ℝ} (l:a≤b) (h:∀ r,a< r→ r<b→f r≤g r) (cf:Continuous f:=by fun_prop) (cg:Continuous g:=by fun_prop) : ∫ r in a..b,f r≤∫ r in a..b,g r :=
  intervalIntegral.integral_mono_on_of_le_Ioo l (cf.intervalIntegrable _ _) (cg.intervalIntegrable _ _) fun r k=>h r k.1 k.2
section
variable {u v:ℝ→ℝ} (D:∀ r,HasDerivAt u (v r) r) (cu:Continuous u) (cv':Continuous v)
include D cu cv'
lemma dsq {a r b:ℝ} (h:a< r) (k:r≤b) : (u r-u a)^2≤(r-a)*∫ t in a..b,v t^2 := by
  have p := sub_pos.2 h
  --> p : 0 < r - a
  obtain ⟨c,e⟩ : ∃ c,u r-u a=c*(r-a) := ⟨_,(div_mul_cancel₀ _ p.ne').symm⟩
  have := imo (f:=fun t=>2*c*v t-c^2) (g:=fun t=>v t^2) h.le fun t _ _=>by nlinarith [sq_nonneg (v t-c)]
  --> this : ∫ (r : ℝ) in a..r, 2 * c * v r - c ^ 2 ≤ ∫ (r : ℝ) in a..r, v r ^ 2
  ilin at this
  --> this : (2 * c * ∫ (x : ℝ) in a..r, v x) - (r - a) * c ^ 2 ≤ ∫ (r : ℝ) in a..r, v r ^ 2
  rw [intervalIntegral.integral_eq_sub_of_hasDerivAt (fun t _=>D t) (by iint),e] at this
  --> this : 2 * c * (c * (r - a)) - (r - a) * c ^ 2 ≤ ∫ (r : ℝ) in a..r, v r ^ 2
  have := this.trans (intervalIntegral.integral_mono_interval le_rfl h.le k (.of_forall fun _=>sq_nonneg _) (by iint))
  --> this : 2 * c * (c * (r - a)) - (r - a) * c ^ 2 ≤ ∫ (x : ℝ) in a..b, v x ^ 2
  rw [e]; /-> ⊢ (c * (r - a)) ^ 2 ≤ (r - a) * ∫ (t : ℝ) in a..b, v t ^ 2 -/ nlinarith
lemma cell {a b h m c d η:ℝ} (p:0<h) (e:b-a=h) (hm:∫ r in a..b,u r=h*m) (pη:0<η) :
    2*((m-u a)^2+(u b-m)^2)≤h*(∫ r in a..b,v r^2) ∧
    (c*h-d^2*h^3/(4*η))*m^2-max 0 (η+|d| *h/2-c)*h^2*(∫ r in a..b,v r^2)≤∫ r in a..b,(c+d*(r-(a+b)/2))*u r^2 := by
  have l : a≤b := by linarith
  obtain rfl : b=a+h := by linarith
  --> ⊢ 2 * ((m - u a) ^ 2 + (u (a + h) - m) ^ 2) ≤ h * ∫ (r : ℝ) in a..a + h, v r ^ 2 ∧ … - max 0 (η + |d| * h / 2 - c) * h ^ 2 * ∫ (r : ℝ) in a..a + h, v r ^ 2 ≤ ∫ (r : ℝ) in a..a + h, (c + d * (r - (a + (a + h)) / 2)) * u r ^ 2
  have K : 0≤∫ r in a..a+h,v r^2 := intervalIntegral.integral_nonneg l fun _ _=>sq_nonneg _
  constructor
  --> ⊢ 2 * ((m - u a) ^ 2 + (u (a + h) - m) ^ 2) ≤ h * ∫ (r : ℝ) in a..a + h, v r ^ 2
  · have k (s t:ℝ) : 2*(s+t*h)*u (a+h)-2*s*u a-2*t*h*m-(s^2*h+s*t*h^2+t^2*h^3/3)≤∫ r in a..a+h,v r^2 := by
      have f (r) : HasDerivAt (fun r=>2*(s+t*(r-a))*u r-(s^2*(r-a)+s*t*(r-a)^2+t^2/3*(r-a)^3)) (2*t*u r+2*(s+t*(r-a))*v r-(s+t*(r-a))^2) r := by
        have i := (hasDerivAt_id' r).sub_const a
        --> i : HasDerivAt (fun x => x - a) 1 r
        exact (((((i.const_mul t).const_add s).const_mul 2).mul (D r)).sub (((i.const_mul _).add ((i.pow 2).const_mul _)).add ((i.pow 3).const_mul _))).congr_deriv (by norm_num; /-> ⊢ s ^ 2 + s * t * (2 * (r - a)) + t ^ 2 / 3 * (3 * (r - a) ^ 2) = (s + t * (r - a)) ^ 2 -/ ring)
      have := imo (f:=fun r=>2*t*u r+2*(s+t*(r-a))*v r-(s+t*(r-a))^2) (g:=fun r=>2*t*u r+v r^2) l fun r _ _=>by nlinarith only [sq_nonneg (s+t*(r-a)-v r)]
      --> this : ∫ (r : ℝ) in a..a + h, 2 * t * u r + 2 * (s + t * (r - a)) * v r - (s + t * (r - a)) ^ 2 ≤ ∫ (r : ℝ) in a..a + h, 2 * t * u r + v r ^ 2
      rw [intervalIntegral.integral_eq_sub_of_hasDerivAt (fun t _=>f t) (by iint)] at this
      --> this : 2 * (s + t * (a + h - a)) * u (a + h) - (s ^ 2 * (a + h - a) + s * t * (a + h - a) ^ 2 + t ^ 2 / 3 * (a + h - a) ^ 3) - (2 * (s + t * (a - a)) * u a - (s ^ 2 * (a - a) + s * t * (a - a) ^ 2 + t ^ 2 / 3 * (a - a) ^ 3)) ≤ …
      ilin at this; rw [hm] at this; /-> this : … ≤ 2 * t * (h * m) + ∫ (x : ℝ) in a..a + h, v x ^ 2 -/ linarith
    refine le_trans ?_ (mul_le_mul_of_nonneg_left (k ((4*(m-u a)-2*(u (a+h)-m))/h) (6*(u (a+h)+u a-2*m)/h^2)) p.le)
    generalize u (a+h)=w
    --> w : ℝ
    --> ⊢ 2 * ((m - u a) ^ 2 + (w - m) ^ 2) ≤ h * (2 * ((4 * (m - u a) - 2 * (w - m)) / h + 6 * (w + u a - 2 * m) / h ^ 2 * h) * w - 2 * ((4 * (m - u a) - 2 * (w - m)) / h) * u a - 2 * (6 * (w + u a - 2 * m) / h ^ 2) * h * m - (((4 * (m - u a) - 2 * (w - m)) / h) ^ 2 * h + (4 * (m - u a) - 2 * (w - m)) / h * (6 * (w + u a - 2 * m) / h ^ 2) * h ^ 2 + (6 * (w + u a - 2 * m) / h ^ 2) ^ 2 * h ^ 3 / 3))
    field_simp; /-> ⊢ 2 * ((m - u a) ^ 2 + (w - m) ^ 2) * 3 ≤ 2 * (w * ((m - u a) * 4 - 2 * (w - m) + 6 * (w + u a - 2 * m)) - u a * ((m - u a) * 4 - 2 * (w - m)) - m * 6 * (w + u a - 2 * m)) * 3 - (((m - u a) * 4 - 2 * (w - m)) * ((m - u a) * 4 - 2 * (w - m) + 6 * (w + u a - 2 * m)) * 3 + 6 ^ 2 * (w + u a - 2 * m) ^ 2) -/ nlinarith only [sq_nonneg (w+u a-2*m)]
  --> ⊢ (c * h - d ^ 2 * h ^ 3 / (4 * η)) * m ^ 2 - max 0 (η + |d| * h / 2 - c) * h ^ 2 * ∫ (r : ℝ) in a..a + h, v r ^ 2 ≤ ∫ (r : ℝ) in a..a + h, (c + d * (r - (a + (a + h)) / 2)) * u r ^ 2
  · have S (r) := dsq D cu cv' (a:=a) (r:=r) (b:=a+h)
    --> S : ∀ (r : ℝ), a < r → r ≤ a + h → (u r - u a) ^ 2 ≤ (r - a) * ∫ (t : ℝ) in a..a + h, v t ^ 2
    generalize (∫ r in a..a+h,v r^2)=k at *
    --> k : ℝ;  K : 0 ≤ k;  S : ∀ (r : ℝ), a < r → r ≤ a + h → (u r - u a) ^ 2 ≤ (r - a) * k
    --> ⊢ … - max 0 (η + |d| * h / 2 - c) * h ^ 2 * k ≤ …
    have M0 := le_max_left 0 (η+|d| *h/2-c)
    --> M0 : 0 ≤ max 0 (η + |d| * h / 2 - c)
    have M1 := le_max_right 0 (η+|d| *h/2-c)
    --> M1 : η + |d| * h / 2 - c ≤ max 0 (η + |d| * h / 2 - c)
    generalize max 0 (η+|d| *h/2-c)=M at *
    --> M : ℝ;  M0 : 0 ≤ M;  M1 : η + |d| * h / 2 - c ≤ M  ⊢ … - M * h ^ 2 * k ≤ …
    obtain ⟨q,rfl⟩ : ∃ q,d=q*η := ⟨_,(div_mul_cancel₀ _ pη.ne').symm⟩
    --> ⊢ (c * h - (q * η) ^ 2 * h ^ 3 / (4 * η)) * m ^ 2 - M * h ^ 2 * k ≤ ∫ (r : ℝ) in a..a + h, (c + q * η * (r - (a + (a + h)) / 2)) * u r ^ 2
    have := imo (f:=fun r=>(c-q^2*η*h^2/4)*m^2-M*h*k+(2*c*m+2*M*(m-u a))*(u r-m)+q*η*m^2*(r-(a+(a+h))/2)) (g:=fun r=>(c+q*η*(r-(a+(a+h))/2))*u r^2) l fun r x y=>by
      --> r : ℝ;  x : a < r;  y : r < a + h
      --> ⊢ (c - q ^ 2 * η * h ^ 2 / 4) * m ^ 2 - M * h * k + (2 * c * m + 2 * M * (m - u a)) * (u r - m) + q * η * m ^ 2 * (r - (a + (a + h)) / 2) ≤ …
      have s : (u r-u a)^2≤h*k := (S r x y.le).trans (by gcongr; /-> ⊢ r - a ≤ h -/ linarith)
      have y : |r-(a+(a+h))/2|≤h/2 := abs_le.2 ⟨by linarith,by linarith⟩
      generalize r-(a+(a+h))/2=z at *
      --> z : ℝ;  y : |z| ≤ h / 2  ⊢ … + q * η * m ^ 2 * z ≤ (c + q * η * z) * u r ^ 2
      have y2 : z^2≤(h/2)^2 := sq_le_sq' (abs_le.1 y).1 (abs_le.1 y).2
      have y3 := neg_abs_le (q*η*z); rw [abs_mul] at y3
      --> y3 : -(|q * η| * |z|) ≤ q * η * z
      have y4 : 0≤c+q*η*z+M-η := by nlinarith only [y3,y,M1,abs_nonneg (q*η)]
      linarith only [mul_nonneg y4 (sq_nonneg (u r-m)),mul_le_mul_of_nonneg_left s M0,mul_nonneg M0 (sq_nonneg (m-u a)),mul_nonneg pη.le (sq_nonneg (u r-m+q*z*m)),mul_le_mul_of_nonneg_left y2 (show 0≤q^2*η*m^2 by positivity)]
    --> this : ∫ (r : ℝ) in a..a + h, (c - q ^ 2 * η * h ^ 2 / 4) * m ^ 2 - M * h * k + (2 * c * m + 2 * M * (m - u a)) * (u r - m) + q * η * m ^ 2 * (r - (a + (a + h)) / 2) ≤ ∫ (r : ℝ) in a..a + h, (c + q * η * (r - (a + (a + h)) / 2)) * u r ^ 2
    refine le_trans (le_of_eq ?_) this
    --> ⊢ … = ∫ (r : ℝ) in a..a + h, (c - q ^ 2 * η * h ^ 2 / 4) * m ^ 2 - M * h * k + (2 * c * m + 2 * M * (m - u a)) * (u r - m) + q * η * m ^ 2 * (r - (a + (a + h)) / 2)
    ilin; rw [hm,integral_id]; field_simp; /-> ⊢ h * ((c * 4 - h ^ 2 * q ^ 2 * η) * m ^ 2 - h * 4 * M * k) * 2 = 2 * (((c * 4 - h ^ 2 * q ^ 2 * η) * m ^ 2 - h * 4 * M * k) * (a + h - a) + 4 * m * 2 * (c * m + M * (m - u a)) * (h - (a + h - a))) + q * η * 4 * m ^ 2 * ((a + h) ^ 2 - a ^ 2 - (a + h - a) * (a + (a + h))) -/ ring
end
lemma serl {a b:ℝ} (h:0<a+b) (x y z:ℝ) : ser a b*(z-x)^2≤a*(y-x)^2+b*(z-y)^2 := by
  rw [ser,div_mul_eq_mul_div,div_le_iff₀ h]; /-> ⊢ a * b * (z - x) ^ 2 ≤ (a * (y - x) ^ 2 + b * (z - y) ^ 2) * (a + b) -/ nlinarith [sq_nonneg (a*(y-x)-b*(z-y))]
lemma rrN : rr 2500=3.55 := by simp [rr]
lemma rrf (H:Facts) {i} (h:i<2500) : 0< rr i ∧ rr i< rr (i+1) ∧ rr (i+1)≤3.55 := by
  have f := H.2.2.2.2.2.2.1
  --> f : ∀ i < 2500, 0 < rr i ∧ rr i < rr (i + 1) ∧ rr i < 3.55
  refine ⟨(f i h).1,(f i h).2.1,?_⟩
  --> ⊢ rr (i + 1) ≤ 3.55
  by_cases k:i+1<2500
  --> k : i + 1 < 2500
  · exact (f _ k).2.2.le
  --> k : ¬i + 1 < 2500
  · rw [rr,if_neg k]
lemma chain (H:Facts) {l} (hl:l<3) (u m:ℕ→ℝ) : 0≤kl l 0*u 0^2+∑ i∈range 2500,(ck l i*((m i-u i)^2+(u (i+1)-m i)^2)+cv l i*m i^2)-u 2500^2/7.1+∑ k∈range 3,(∑ i∈range 2500,ph l k i*(hh i*m i))^2 := by
  obtain ⟨f,g,-,p,-⟩ := H.2.2.2.2.2.2.2
  --> f : ∀ l < 3, ∀ i < 2500, 0 < eta l i ∧ 0 < ck l i ∧ 0 < kl l i;  g : ∀ l < 3, 1 / 7.1 < ck l 2499
  --> p : ∀ l < 3, psd 2500 fun i j => mat l i j
  have p := p l hl m
  have e (N) : ∑ i∈range N,∑ j∈range N,m i*mat l i j*m j=∑ i∈range N,(dg l i*m i^2-if i+1<N then 2*ser (ck l i) (ck l (i+1))*m i*m (i+1) else 0)+∑ k∈range 3,(∑ i∈range N,ph l k i*(hh i*m i))^2 := by
    simp only [sq,sum_mul_sum]; rw [sum_comm (s:=range 3),← sum_add_distrib]
    --> ⊢ … = ∑ x ∈ range N, ((dg l x * (m x * m x) - if x + 1 < N then 2 * ser (ck l x) (ck l (x + 1)) * m x * m (x + 1) else 0) + ∑ x_1 ∈ range 3, ∑ j ∈ range N, ph l x_1 x * (hh x * m x) * (ph l x_1 j * (hh j * m j)))
    refine sum_congr rfl fun i hi=>?_
    --> i : ℕ;  hi : i ∈ range N
    --> ⊢ … = (dg l i * (m i * m i) - if i + 1 < N then 2 * ser (ck l i) (ck l (i + 1)) * m i * m (i + 1) else 0) + ∑ x ∈ range 3, ∑ j ∈ range N, ph l x i * (hh i * m i) * (ph l x j * (hh j * m j))
    rw [sum_comm]
    --> ⊢ … = … + ∑ y ∈ range N, ∑ x ∈ range 3, ph l x i * (hh i * m i) * (ph l x y * (hh y * m y))
    simp only [mat,mul_add,add_mul,mul_sub,sub_mul,sum_add_distrib,sum_sub_distrib,mul_ite,ite_mul,mul_zero,zero_mul,sum_ite_eq',hi,if_true,mul_sum,sum_mul]
    --> ⊢ (m i * dg l i * m i - if i + 1 ∈ range N then m i * (2 * ser (ck l i) (ck l (i + 1))) * m (i + 1) else 0) + ∑ x ∈ range N, ∑ i_1 ∈ range 3, m i * (ph l i_1 i * hh i * (ph l i_1 x * hh x)) * m x = …
    congr 1
    --> ⊢ … = dg l i * (m i * m i) - …
    · simp only [mem_range]; /-> ⊢ (m i * dg l i * m i - if i + 1 < N then … else 0) = … -/ split_ifs <;> ring
    --> ⊢ ∑ x ∈ range N, ∑ i_1 ∈ range 3, m i * (ph l i_1 i * hh i * (ph l i_1 x * hh x)) * m x = ∑ y ∈ range N, ∑ x ∈ range 3, ph l x i * (hh i * m i) * (ph l x y * (hh y * m y))
    · exact sum_congr rfl fun _ _=>sum_congr rfl fun _ _=>by ring
  have k (n) (h:n<2500) : ∑ i∈range n,(dg l i*m i^2-if i+1<2500 then 2*ser (ck l i) (ck l (i+1))*m i*m (i+1) else 0)+ser (kl l n) (ck l n)*m n^2≤kl l 0*u 0^2+∑ i∈range n,(ck l i*((m i-u i)^2+(u (i+1)-m i)^2)+cv l i*m i^2)+ck l n*(m n-u n)^2 := by
    induction n with
    --> h : 0 < 2500
    --> ⊢ ∑ i ∈ range 0, … + ser (kl l 0) (ck l 0) * m 0 ^ 2 ≤ kl l 0 * u 0 ^ 2 + ∑ i ∈ range 0, … + ck l 0 * (m 0 - u 0) ^ 2
    | zero => simpa using serl (add_pos (f l hl 0 h).2.2 (f l hl 0 h).2.1) 0 (u 0) (m 0)
    | succ n ih =>
      --> ih : n < 2500 → ∑ i ∈ range n, (dg l i * m i ^ 2 - if i + 1 < 2500 then 2 * ser (ck l i) (ck l (i + 1)) * m i * m (i + 1) else 0) + ser (kl l n) (ck l n) * m n ^ 2 ≤ kl l 0 * u 0 ^ 2 + ∑ i ∈ range n, (ck l i * ((m i - u i) ^ 2 + (u (i + 1) - m i) ^ 2) + cv l i * m i ^ 2) + ck l n * (m n - u n) ^ 2
      --> h : n + 1 < 2500
      --> ⊢ ∑ i ∈ range (n + 1), … + ser (kl l (n + 1)) (ck l (n + 1)) * m (n + 1) ^ 2 ≤ kl l 0 * u 0 ^ 2 + ∑ i ∈ range (n + 1), … + ck l (n + 1) * (m (n + 1) - u (n + 1)) ^ 2
      have a := ih (by omega)
      --> a : ∑ i ∈ range n, (dg l i * m i ^ 2 - if i + 1 < 2500 then 2 * ser (ck l i) (ck l (i + 1)) * m i * m (i + 1) else 0) + ser (kl l n) (ck l n) * m n ^ 2 ≤ kl l 0 * u 0 ^ 2 + ∑ i ∈ range n, (ck l i * ((m i - u i) ^ 2 + (u (i + 1) - m i) ^ 2) + cv l i * m i ^ 2) + ck l n * (m n - u n) ^ 2
      have b := serl (add_pos (f l hl n (by omega)).2.1 (f l hl _ h).2.1) (m n) (u (n+1)) (m (n+1))
      --> b : ser (ck l n) (ck l (n + 1)) * (m (n + 1) - m n) ^ 2 ≤ ck l n * (u (n + 1) - m n) ^ 2 + ck l (n + 1) * (m (n + 1) - u (n + 1)) ^ 2
      rw [sum_range_succ,sum_range_succ,if_pos h,dg,if_pos (show n<2499 by omega),show kl l (n+1)=ck l n by simp [kl]]
      linarith only [a,b]
  have k := k 2499 (by norm_num)
  --> k : ∑ i ∈ range 2499, … + ser (kl l 2499) (ck l 2499) * m 2499 ^ 2 ≤ kl l 0 * u 0 ^ 2 + ∑ i ∈ range 2499, … + ck l 2499 * (m 2499 - u 2499) ^ 2
  have b := serl (a:=ck l 2499) (b:= -1/7.1) (by linarith only [g l hl]) (m 2499) (u 2500) 0
  --> b : ser (ck l 2499) (-1 / 7.1) * (0 - m 2499) ^ 2 ≤ ck l 2499 * (u 2500 - m 2499) ^ 2 + -1 / 7.1 * (0 - u 2500) ^ 2
  rw [e,sum_range_succ _ 2499,dg,if_neg (by norm_num),if_neg (by norm_num)] at p
  --> p : 0 ≤ ∑ x ∈ range 2499, (dg l x * m x ^ 2 - if x + 1 < 2500 then 2 * ser (ck l x) (ck l (x + 1)) * m x * m (x + 1) else 0) + ((cv l 2499 + ser (kl l 2499) (ck l 2499) + ser (ck l 2499) (-1 / 7.1)) * m 2499 ^ 2 - 0) + ∑ k ∈ range 3, (∑ i ∈ range 2500, ph l k i * (hh i * m i)) ^ 2
  rw [sum_range_succ _ 2499]
  --> ⊢ 0 ≤ kl l 0 * u 0 ^ 2 + (∑ x ∈ range 2499, (ck l x * ((m x - u x) ^ 2 + (u (x + 1) - m x) ^ 2) + cv l x * m x ^ 2) + (ck l 2499 * ((m 2499 - u 2499) ^ 2 + (u (2499 + 1) - m 2499) ^ 2) + cv l 2499 * m 2499 ^ 2)) - u 2500 ^ 2 / 7.1 + …
  rw [show 2499+1=2500 from rfl]; norm_num only at p k b ⊢; /-> p : 0 ≤ … + ((… + ser (ck l 2499) (-(10 / 71))) * m 2499 ^ 2 - 0) + …;  b : ser (ck l 2499) (-(10 / 71)) * (0 - m 2499) ^ 2 ≤ ck l 2499 * (u 2500 - m 2499) ^ 2 + -(10 / 71) * (0 - u 2500) ^ 2  ⊢ 0 ≤ kl l 0 * u 0 ^ 2 + (… + (ck l 2499 * ((m 2499 - u 2499) ^ 2 + (u 2500 - m 2499) ^ 2) + cv l 2499 * m 2499 ^ 2)) - u 2500 ^ 2 / (71 / 10) + … -/ linarith only [p,k,b]
-- `w r` is r² times a radial potential.
def Adm (w:ℝ→ℝ) := Continuous w ∧ (∀ r,0< r→ r< rr 0→ -19*r≤w r) ∧ ∀ i<2500,∀ r,rr i< r→ r< rr (i+1)→ r^2*(VC i+(VV (i+1)-VV i)/hh i*(r-mid i))≤w r
def fn (l k) (f:ℝ→ℝ) := ∑ i∈range 2500,ph l k i*∫ r in rr i..rr (i+1),r*f r
lemma radial (H:Facts) {w} (A:Adm w) {l} (hl:l<3) {f g:ℝ→ℝ} (D:∀ r,HasDerivAt f (g r) r) (cg:Continuous g) :
    0≤(∫ r in (0:ℝ)..3.55,r^2/2*g r^2+(w r+ll l)*f r^2)+∑ k∈range 3,fn l k f^2 := by
  have cf : Continuous f := continuous_iff_continuousAt.2 fun r=>(D r).continuousAt
  obtain ⟨cw,w0,w1⟩:=A
  --> cw : Continuous w;  w0 : ∀ (r : ℝ), 0 < r → r < rr 0 → -19 * r ≤ w r
  --> w1 : ∀ i < 2500, ∀ (r : ℝ), rr i < r → r < rr (i + 1) → r ^ 2 * (VC i + (VV (i + 1) - VV i) / hh i * (r - mid i)) ≤ w r
  have d (r) : HasDerivAt (fun r=>r*f r) (f r+r*g r) r := ((hasDerivAt_id' r).mul (D r)).congr_deriv (by ring)
  have L : 0≤ll l := by unfold ll; /-> ⊢ 0 ≤ ↑l * (↑l + 1) / 2 -/ positivity
  let m (i) := (∫ r in rr i..rr (i+1),r*f r)/hh i
  have hp (i) (h:i<2500) : 0<hh i := sub_pos.2 (rrf H h).2.1
  have hm (i) (h:i<2500) : ∫ r in rr i..rr (i+1),r*f r=hh i*m i := (mul_div_cancel₀ _ (hp i h).ne').symm
  have C := chain H hl (fun i=>rr i*f (rr i)) m
  --> C : 0 ≤ kl l 0 * (rr 0 * f (rr 0)) ^ 2 + ∑ i ∈ range 2500, (ck l i * ((m i - rr i * f (rr i)) ^ 2 + (rr (i + 1) * f (rr (i + 1)) - m i) ^ 2) + cv l i * m i ^ 2) - (rr 2500 * f (rr 2500)) ^ 2 / 7.1 + ∑ k ∈ range 3, (∑ i ∈ range 2500, ph l k i * (hh i * m i)) ^ 2
  have e (k) : ∑ i∈range 2500,ph l k i*(hh i*m i)=fn l k f := sum_congr rfl fun i h=>by rw [hm i (mem_range.1 h)]
  simp only [e,rrN] at C
  --> C : 0 ≤ … - (3.55 * f 3.55) ^ 2 / 7.1 + ∑ x ∈ range 3, fn l x f ^ 2
  let E (r) := (f r+r*g r)^2/2+(w r+ll l)*f r^2
  have cE : Continuous E := by fun_prop
  have F := H.2.2.2.2.2.2.2.1 l hl
  --> F : ∀ i < 2500, 0 < eta l i ∧ 0 < ck l i ∧ 0 < kl l i
  have a (i) (h:i∈range 2500) : ck l i*((m i-rr i*f (rr i))^2+(rr (i+1)*f (rr (i+1))-m i)^2)+cv l i*m i^2≤∫ r in rr i..rr (i+1),E r := by
    rw [mem_range] at h
    --> h : i < 2500
    obtain ⟨r0,r1,-⟩ := rrf H h
    --> r0 : 0 < rr i;  r1 : rr i < rr (i + 1)
    have p := hp i h
    --> p : 0 < hh i
    obtain ⟨x,y⟩ := cell d (by fun_prop) (by fun_prop) (c:=cc l i) (d:=cd l i) p rfl (hm i h) (F i h).1
    --> x : 2 * ((m i - rr i * f (rr i)) ^ 2 + (rr (i + 1) * f (rr (i + 1)) - m i) ^ 2) ≤ hh i * ∫ (r : ℝ) in rr i..rr (i + 1), (f r + r * g r) ^ 2
    --> y : (cc l i * hh i - cd l i ^ 2 * hh i ^ 3 / (4 * eta l i)) * m i ^ 2 - max 0 (eta l i + |cd l i| * hh i / 2 - cc l i) * hh i ^ 2 * ∫ (r : ℝ) in rr i..rr (i + 1), (f r + r * g r) ^ 2 ≤ ∫ (r : ℝ) in rr i..rr (i + 1), (cc l i + cd l i * (r - (rr i + rr (i + 1)) / 2)) * (r * f r) ^ 2
    have y := y.trans (imo (g:=fun r=>(w r+ll l)*f r^2) r1.le fun r s t=>by
      --> r : ℝ;  s : rr i < r;  t : r < rr (i + 1)
      --> ⊢ (cc l i + cd l i * (r - (rr i + rr (i + 1)) / 2)) * (r * f r) ^ 2 ≤ (w r + ll l) * f r ^ 2
      rw [mul_pow,← mul_assoc,← mid]; gcongr
      --> ⊢ (cc l i + cd l i * (r - mid i)) * r ^ 2 ≤ w r + ll l
      have m0 : 0< mid i := by unfold mid; /-> ⊢ 0 < (rr i + rr (i + 1)) / 2 -/ linarith only [r0,r1]
      have := r0.trans s
      --> this : 0 < r
      have z : 0≤ll l*(r-mid i)^2*(2*r+mid i)/mid i^3 := by positivity
      have : (cc l i+cd l i*(r-mid i))*r^2=r^2*(VC i+(VV (i+1)-VV i)/hh i*(r-mid i))+ll l-ll l*(r-mid i)^2*(2*r+mid i)/mid i^3 := by unfold cc cd; field_simp; /-> ⊢ r ^ 2 * (mid i * (VC i * mid i ^ 2 + ll l) * hh i + (mid i ^ 3 * (VV (i + 1) - VV i) - ll l * hh i * 2) * (r - mid i)) = mid i ^ 3 * (r ^ 2 * (VC i * hh i + (VV (i + 1) - VV i) * (r - mid i)) + ll l * hh i) - ll l * hh i * (r - mid i) ^ 2 * (2 * r + mid i) -/ ring
      linarith only [this,z,w1 i h r s t])
    --> y : … ≤ ∫ (r : ℝ) in rr i..rr (i + 1), (w r + ll l) * f r ^ 2
    have x := mul_le_mul_of_nonneg_left x (F i h).2.1.le
    --> x : ck l i * (2 * …) ≤ ck l i * (hh i * …)
    rw [← mul_assoc _ (hh i),show ck l i*hh i=_ from div_mul_cancel₀ _ p.ne'] at x
    --> x : … ≤ (1 - 2 * max 0 (eta l i + |cd l i| * hh i / 2 - cc l i) * hh i ^ 2) * …
    simp only [E,cv]; ilin; /-> ⊢ … + (cc l i * hh i - cd l i ^ 2 * hh i ^ 3 / (4 * eta l i)) * m i ^ 2 ≤ (∫ (x : ℝ) in rr i..rr (i + 1), (f x + x * g x) ^ 2) / 2 + ∫ (x : ℝ) in rr i..rr (i + 1), (w x + ll l) * f x ^ 2 -/ linarith only [x,y]
  have a := sum_le_sum a
  --> a : ∑ i ∈ range 2500, (… + cv l i * m i ^ 2) ≤ ∑ i ∈ range 2500, ∫ (r : ℝ) in rr i..rr (i + 1), E r
  rw [intervalIntegral.sum_integral_adjacent_intervals (fun _ _=>by iint),rrN] at a
  --> a : … ≤ ∫ (x : ℝ) in rr 0..3.55, E x
  have b : kl l 0*(rr 0*f (rr 0))^2≤∫ r in 0..rr 0,E r := by
    have p := (rrf H (i:=0) (by norm_num)).1
    --> p : 0 < rr 0
    have S (r) := dsq d (by fun_prop) (by fun_prop) (a:=0) (r:=r) (b:=rr 0)
    --> S : ∀ (r : ℝ), 0 < r → r ≤ rr 0 → (r * f r - 0 * f 0) ^ 2 ≤ (r - 0) * ∫ (t : ℝ) in 0..rr 0, (f t + t * g t) ^ 2
    simp only [zero_mul,sub_zero] at S
    --> S : ∀ (r : ℝ), 0 < r → r ≤ rr 0 → (r * f r) ^ 2 ≤ r * ∫ (t : ℝ) in 0..rr 0, (f t + t * g t) ^ 2
    simp only [E]; ilin
    --> ⊢ kl l 0 * (rr 0 * f (rr 0)) ^ 2 ≤ (∫ (x : ℝ) in 0..rr 0, (f x + x * g x) ^ 2) / 2 + ∫ (x : ℝ) in 0..rr 0, (w x + ll l) * f x ^ 2
    generalize (∫ r in 0..rr 0,(f r+r*g r)^2)=K at *
    --> K : ℝ;  S : ∀ (r : ℝ), 0 < r → r ≤ rr 0 → (r * f r) ^ 2 ≤ r * K
    --> ⊢ kl l 0 * (rr 0 * f (rr 0)) ^ 2 ≤ K / 2 + ∫ (x : ℝ) in 0..rr 0, (w x + ll l) * f x ^ 2
    have x := imo (f:=fun _=> -19*K) (g:=fun r=>(w r+ll l)*f r^2) p.le fun r s t=>by
      --> r : ℝ;  s : 0 < r;  t : r < rr 0  ⊢ -19 * K ≤ (w r + ll l) * f r ^ 2
      have : r*f r^2≤K := by nlinarith only [S r s t.le,s]
      nlinarith only [this,w0 r s t,L,sq_nonneg (f r)]
    --> x : ∫ (r : ℝ) in 0..rr 0, -19 * K ≤ ∫ (r : ℝ) in 0..rr 0, (w r + ll l) * f r ^ 2
    ilin at x
    --> x : -19 * ((rr 0 - 0) * K) ≤ ∫ (r : ℝ) in 0..rr 0, (w r + ll l) * f r ^ 2
    have y := mul_le_mul_of_nonneg_left (S _ p le_rfl) (F 0 (by norm_num)).2.2.le
    --> y : kl l 0 * (rr 0 * f (rr 0)) ^ 2 ≤ kl l 0 * (rr 0 * K)
    have : kl l 0*(rr 0*K)=K/2-19*rr 0*K := by simp only [kl,if_true]; /-> ⊢ (1 / (2 * rr 0) - 19) * (rr 0 * K) = K / 2 - 19 * rr 0 * K -/ field_simp
    linarith only [x,y,this]
  have c := intervalIntegral.integral_add_adjacent_intervals (μ:=volume) (cE.intervalIntegrable 0 (rr 0)) (cE.intervalIntegrable _ 3.55)
  --> c : (∫ (x : ℝ) in 0..rr 0, E x) + ∫ (x : ℝ) in rr 0..3.55, E x = ∫ (x : ℝ) in 0..3.55, E x
  have z := intervalIntegral.integral_eq_sub_of_hasDerivAt (a:=0) (b:=3.55) (f:=fun r=>r*f r*f r/2) (f':=fun r=>E r-(r^2/2*g r^2+(w r+ll l)*f r^2)) (fun r _=>(((d r).mul (D r)).div_const 2).congr_deriv (by simp only [E]; ring)) (by iint)
  --> z : ∫ (y : ℝ) in 0..3.55, E y - (y ^ 2 / 2 * g y ^ 2 + (w y + ll l) * f y ^ 2) = 3.55 * f 3.55 * f 3.55 / 2 - 0 * f 0 * f 0 / 2
  rw [intervalIntegral.integral_sub (by iint) (by iint)] at z
  --> z : (∫ (x : ℝ) in 0..3.55, E x) - ∫ (x : ℝ) in 0..3.55, x ^ 2 / 2 * g x ^ 2 + (w x + ll l) * f x ^ 2 = …
  norm_num only at C a b c z ⊢; linarith only [C,a,b,c,z]
@[fun_prop] def Bd {α} [MeasurableSpace α] (f:α→ℝ) : Prop := Measurable f ∧ ∃ C,∀ x,‖f x‖≤C
section
variable {α β:Type*} [MeasurableSpace α] [MeasurableSpace β] {f g:α→ℝ} {μ:Measure α}
lemma Bd.const (c:ℝ) : Bd fun _:α=>c := ⟨measurable_const,_,fun _=>le_rfl⟩
lemma Bd.mul (a:Bd f) (b:Bd g) : Bd fun x=>f x*g x := by
  obtain ⟨a,C,c⟩:=a; obtain ⟨b,D,d⟩:=b
  exact ⟨a.mul b,C*D,fun x=>norm_mul_le_of_le (c x) (d x)⟩
lemma Bd.add (a:Bd f) (b:Bd g) : Bd fun x=>f x+g x := …  -- left out, as it's much like another proof
lemma Bd.comp (a:Bd f) {h:β→α} (m:Measurable h) : Bd fun x=>f (h x) := ⟨a.1.comp m,a.2.imp fun _ c x=>c _⟩
lemma Bd.prod {ι} (s:Finset ι) {f:ι→α→ℝ} (h:∀ i,Bd (f i)) : Bd fun x=>∏ i∈s,f i x := by
  rw [← prod_fn]; exact prod_induction _ Bd (fun _ _=>Bd.mul) (.const 1) fun i _=>h i
lemma Bd.im (a:Bd f) (h:Integrable g μ) : Integrable (fun x=>g x*f x) μ := h.mul_bdd a.1.aestronglyMeasurable (.of_forall a.2.choose_spec)
lemma Bd.int [IsFiniteMeasure μ] (a:Bd f) : Integrable f μ := .of_bound a.1.aestronglyMeasurable _ (.of_forall a.2.choose_spec)
end
lemma bdp {n} {g:Fin n→Space→ℝ} (h:∀ i,Bd (g i)) : Bd fun x:Cf n=>∏ i,g i (x i) := .prod _ fun i=>(h i).comp (measurable_pi_apply i)
lemma pone {n R} (g:Fin n→Space→ℝ) (w:Space→ℝ) (i) : ∫ x,w (x i)*∏ k,g k (x k) ∂PM (nu R) n=(∫ y,w y*g i y ∂nu R)*∏ k,if k=i then 1 else ∫ y,g k y ∂nu R := by
  have := integral_fintype_prod_eq_prod (μ:=fun _=>nu R) (fun k y=>(if k=i then w y else 1)*g k y)
  --> this : (∫ (x : Fin n → Space), ∏ i_1, (if i_1 = i then w (x i_1) else 1) * g i_1 (x i_1) ∂Measure.pi fun x => nu R) = ∏ i_1, ∫ (x : Space), (if i_1 = i then w x else 1) * g i_1 x ∂nu R
  simp only [prod_mul_distrib,Fintype.prod_ite_eq'] at this
  --> this : (∫ (x : Fin n → Space), w (x i) * ∏ x_1, g x_1 (x x_1) ∂Measure.pi fun x => nu R) = …
  rw [this,← Fintype.prod_ite_eq' i (fun _=>∫ y,w y*g i y ∂nu R),← prod_mul_distrib]
  --> ⊢ ∏ i_1, ∫ (x : Space), (if i_1 = i then w x else 1) * g i_1 x ∂nu R = ∏ x, (if x = i then ∫ (y : Space), w y * g i y ∂nu R else 1) * if x = i then 1 else ∫ (y : Space), g x y ∂nu R
  refine prod_congr rfl fun k _=>?_
  --> k : Fin n;  x✝ : k ∈ univ
  --> ⊢ ∫ (x : Space), (if k = i then w x else 1) * g k x ∂nu R = (if k = i then ∫ (y : Space), w y * g i y ∂nu R else 1) * if k = i then 1 else ∫ (y : Space), g k y ∂nu R
  by_cases h:k=i <;> simp [h]
def CD (R) (f g:Space→ℝ) := ∫ x,(∫ y,1/‖y-x‖*f y ∂nu R)*g x ∂nu R
lemma ptwo {n R} (g:Fin (n+1)→Space→ℝ) (b:∀ i,Bd (g i)) {i j} (h:j≠i) : ∫ x,1/‖x i-x j‖*∏ k,g k (x k) ∂PM (nu R) _=CD R (g i) (g j)*∏ k,if k=i∨k=j then 1 else ∫ y,g k y ∂nu R := by
  rw [(slic i ((bdp b).im (sing2 R h))).2]
  --> ⊢ ∫ (z : Cf n), ∫ (y : Space), 1 / ‖ins i y z i - ins i y z j‖ * ∏ i_1, g i_1 (ins i y z i_1) ∂nu R ∂PM (nu R) n = …
  obtain ⟨j,rfl⟩:=Fin.exists_succAbove_eq h
  --> j : Fin n;  h : i.succAbove j ≠ i
  --> ⊢ ∫ (z : Cf n), ∫ (y : Space), 1 / ‖ins i y z i - ins i y z (i.succAbove j)‖ * ∏ i_1, g i_1 (ins i y z i_1) ∂nu R ∂PM (nu R) n = CD R (g i) (g (i.succAbove j)) * ∏ k, if k = i ∨ k = i.succAbove j then 1 else ∫ (y : Space), g k y ∂nu R
  simp only [Fin.prod_univ_succAbove _ i,ins1,ins2,← mul_assoc,integral_mul_const]
  --> ⊢ ∫ (z : Cf n), (∫ (a : Space), 1 / ‖a - z j‖ * g i a ∂nu R) * ∏ x, g (i.succAbove x) (z x) ∂PM (nu R) n = (CD R (g i) (g (i.succAbove j)) * if True ∨ i = i.succAbove j then 1 else ∫ (y : Space), g i y ∂nu R) * ∏ i_1, if i.succAbove i_1 = i ∨ i.succAbove i_1 = i.succAbove j then 1 else ∫ (y : Space), g (i.succAbove i_1) y ∂nu R
  rw [pone (fun k=>g (i.succAbove k)) (fun x=>∫ y,1/‖y-x‖*g i y ∂nu R)]
  --> ⊢ ((∫ (y : Space), (∫ (y_1 : Space), 1 / ‖y_1 - y‖ * g i y_1 ∂nu R) * g (i.succAbove j) y ∂nu R) * ∏ k, if k = j then 1 else ∫ (y : Space), g (i.succAbove k) y ∂nu R) = …
  simp [CD]
section
open Equiv
variable {n:ℕ} (u:ℕ)
def SG (σ:Perm (Fin n)) := ∀ k,(σ k).1<u ↔ k.1<u
open Classical in
def cf (σ:Perm (Fin n)) : ℝ := if SG u σ then ((Perm.sign σ:ℤ):ℝ) else 0
lemma cfs (σ:Perm (Fin n)) {i j:Fin n} (h:i≠j) (e:i.1<u↔j.1<u) : cf u (σ*swap i j)= -cf u σ := by
  have a : SG u (swap i j) := fun k=>by rw [swap_apply_def]; split_ifs <;> simp_all
  have : SG u (σ*swap i j)↔SG u σ := ⟨fun h k=>by simpa using (h (swap i j k)).trans (a k),fun h k=>(h _).trans (a k)⟩
  by_cases b:SG u σ <;> simp [cf,this,b,h]
def SD (φ:Fin n→Fin n→Space→ℝ) (x:Cf n) := ∑ σ:Perm (Fin n),cf u σ*∏ k,φ k (σ k) (x k)
def ZZ (n:ℕ) := ∑ σ:Perm (Fin n),cf u σ^2
lemma ZZp : 0<ZZ u n := sum_pos' (fun _ _=>sq_nonneg _) ⟨1,mem_univ _,by simp [cf,SG]⟩
lemma SDa (φ:Fin n→Space→ℝ) : Pauli u (SD u fun _=>φ) := by
  intro i j h e x
  --> i j : Fin n;  h : i ≠ j;  e : ↑i < u ↔ ↑j < u;  x : Fin n → Space
  --> ⊢ SD u (fun x => φ) (x ∘ ⇑(swap i j)) = -SD u (fun x => φ) x
  unfold SD; rw [← sum_neg_distrib,← Equiv.sum_comp (Equiv.mulRight (swap i j))]
  --> ⊢ ∑ i_1, cf u ((Equiv.mulRight (swap i j)) i_1) * ∏ k, (fun x => φ) k (((Equiv.mulRight (swap i j)) i_1) k) ((x ∘ ⇑(swap i j)) k) = ∑ x_1, -(cf u x_1 * ∏ k, (fun x => φ) k (x_1 k) (x k))
  refine sum_congr rfl fun σ _=>?_
  --> σ : Perm (Fin n);  x✝ : σ ∈ univ
  --> ⊢ cf u ((Equiv.mulRight (swap i j)) σ) * ∏ k, (fun x => φ) k (((Equiv.mulRight (swap i j)) σ) k) ((x ∘ ⇑(swap i j)) k) = -(cf u σ * ∏ k, (fun x => φ) k (σ k) (x k))
  simp only [coe_mulRight,cfs u σ h e,neg_mul]; congr 2
  --> ⊢ ∏ k, φ ((σ * swap i j) k) ((x ∘ ⇑(swap i j)) k) = ∏ x_1, φ (σ x_1) (x x_1)
  exact Equiv.prod_comp (swap i j) fun k=>φ (σ k) (x k)
lemma SDe {μ:Measure (Cf n)} {φ:Fin n→Fin n→Space→ℝ} (b:∀ k a,Bd (φ k a)) {w:Cf n→ℝ} (i:Integrable w μ) :
    ∫ x,w x*SD u φ x^2 ∂μ=∑ σ:Perm (Fin n),∑ τ:Perm (Fin n),cf u σ*cf u τ*∫ x,w x*∏ k,φ k (σ k) (x k)*φ k (τ k) (x k) ∂μ := by
  simp only [← integral_const_mul]
  --> ⊢ ∫ (x : Cf n), w x * SD u φ x ^ 2 ∂μ = ∑ x, ∑ x_1, ∫ (a : Cf n), cf u x * cf u x_1 * (w a * ∏ k, φ k (x k) (a k) * φ k (x_1 k) (a k)) ∂μ
  rw [← iss _ _ fun (σ:Perm (Fin n)) _ (τ:Perm (Fin n)) _=>((bdp fun k=>(b k (σ k)).mul (b k (τ k))).im i).const_mul _]
  --> ⊢ ∫ (x : Cf n), w x * SD u φ x ^ 2 ∂μ = ∫ (x : Cf n), ∑ i, ∑ j, cf u i * cf u j * (w x * ∏ i_1, φ i_1 (i i_1) (x i_1) * φ i_1 (j i_1) (x i_1)) ∂μ
  congr 1; ext x; rw [sq,SD,sum_mul_sum]; simp only [mul_sum,prod_mul_distrib]
  --> x : Cf n
  --> ⊢ ∑ x_1, ∑ i, w x * ((cf u x_1 * ∏ k, φ k (x_1 k) (x k)) * (cf u i * ∏ k, φ k (i k) (x k))) = ∑ x_1, ∑ x_2, cf u x_1 * cf u x_2 * (w x * ((∏ x_3, φ x_3 (x_1 x_3) (x x_3)) * ∏ x_3, φ x_3 (x_2 x_3) (x x_3)))
  exact sum_congr rfl fun _ _=>sum_congr rfl fun _ _=>by ring
lemma pe2 (σ τ:Perm (Fin n)) (i j) (h:∀ k,k≠i→k≠j→σ k=τ k) : τ=σ ∨ τ=σ*swap i j := …  -- left out, as it's proved elsewhere
def ON (R) (φ:Fin n→Space→ℝ) := ∀ a b:Fin n,(a.1<u↔b.1<u)→∫ y,φ a y*φ b y ∂nu R=if a=b then 1 else 0
variable {u} {R:ℝ}
lemma sone {φ:Fin n→Space→ℝ} (o:ON u R φ) (W:Fin n→Fin n→ℝ) (i) (σ:Perm (Fin n)) :
    ∑ τ:Perm (Fin n),cf u σ*cf u τ*(W (σ i) (τ i)*∏ k,if k=i then 1 else ∫ y,φ (σ k) y*φ (τ k) y ∂nu R)=cf u σ^2*W (σ i) (σ i) := by
  by_cases s:SG u σ; swap; /-> s : ¬SG u σ -/ simp [cf,s]
  --> s : SG u σ
  rw [Fintype.sum_eq_single σ]
  --> ⊢ cf u σ * cf u σ * (W (σ i) (σ i) * ∏ k, if k = i then 1 else ∫ (y : Space), φ (σ k) y * φ (σ k) y ∂nu R) = cf u σ ^ 2 * W (σ i) (σ i)
  · simp [o _ _ Iff.rfl,sq]
  --> ⊢ ∀ (x : Perm (Fin n)), x ≠ σ → cf u σ * cf u x * (W (σ i) (x i) * ∏ k, if k = i then 1 else ∫ (y : Space), φ (σ k) y * φ (x k) y ∂nu R) = 0
  intro τ h
  --> τ : Perm (Fin n);  h : τ ≠ σ
  --> ⊢ cf u σ * cf u τ * (W (σ i) (τ i) * ∏ k, if k = i then 1 else ∫ (y : Space), φ (σ k) y * φ (τ k) y ∂nu R) = 0
  by_cases t:SG u τ; swap; /-> t : ¬SG u τ -/ simp [cf,t]
  --> t : SG u τ
  obtain ⟨k,a,b⟩ : ∃ k,k≠i∧σ k≠τ k := by contrapose! h; /-> h : ∀ (k : Fin n), k ≠ i → σ k = τ k  ⊢ τ = σ -/ simpa [← Perm.one_def] using pe2 σ τ i i fun k a _=>h k a
  rw [prod_eq_zero (mem_univ k)] <;> simp [a,b,o _ _ ((s k).trans (t k).symm)]
lemma zs (W:Fin n→ℝ) : ∑ i,∑ σ:Perm (Fin n),cf u σ^2*W (σ i)=ZZ u n*∑ a,W a := by
  rw [sum_comm,ZZ,sum_mul]; /-> ⊢ ∑ y, ∑ x, cf u y ^ 2 * W (y x) = ∑ i, cf u i ^ 2 * ∑ a, W a -/ simp only [← mul_sum,Equiv.sum_comp]
lemma SDv {φ:Fin n→Space→ℝ} (o:ON u R φ) (b:∀ a,Bd (φ a)) {w} (h:Integrable w (nu R)) (i) :
    ∫ x,w (x i)*SD u (fun _=>φ) x^2 ∂PM (nu R) n=∑ σ:Perm (Fin n),cf u σ^2*∫ y,w y*(φ (σ i) y*φ (σ i) y) ∂nu R := by
  rw [SDe u (fun _=>b) (iev h i)]; refine sum_congr rfl fun σ _=>?_
  --> σ : Perm (Fin n);  x✝ : σ ∈ univ
  --> ⊢ ∑ τ, cf u σ * cf u τ * ∫ (x : Cf n), w (x i) * ∏ k, φ (σ k) (x k) * φ (τ k) (x k) ∂PM (nu R) n = …
  rw [← sone o fun a b=>∫ y,w y*(φ a y*φ b y) ∂nu R]
  --> ⊢ … = ∑ τ, cf u σ * cf u τ * ((∫ (y : Space), w y * (φ (σ i) y * φ (τ i) y) ∂nu R) * ∏ k, if k = i then 1 else ∫ (y : Space), φ (σ k) y * φ (τ k) y ∂nu R)
  exact sum_congr rfl fun τ _=>by rw [pone fun k y=>φ (σ k) y*φ (τ k) y]
lemma SDk {φ d:Fin n→Space→ℝ} (o:ON u R φ) (b:∀ a,Bd (φ a)) (c:∀ a,Bd (d a)) :
    ∑ i,∫ x,SD u (fun k a y=>if k=i then d a y else φ a y) x^2 ∂PM (nu R) n=ZZ u n*∑ a,∫ y,d a y*d a y ∂nu R := by
  rw [← zs]; refine sum_congr rfl fun i _=>?_
  --> i : Fin n;  x✝ : i ∈ univ  ⊢ … = ∑ σ, cf u σ ^ 2 * ∫ (y : Space), d (σ i) y * d (σ i) y ∂nu R
  have := SDe u (μ:=PM (nu R) n) (φ:=fun k a y=>if k=i then d a y else φ a y) (fun k a=>by by_cases h:k=i <;> simp [h,b,c]) (integrable_const 1)
  --> this : ∫ (x : Cf n), 1 * SD u (fun k a y => if k = i then d a y else φ a y) x ^ 2 ∂PM (nu R) n = ∑ σ, ∑ τ, cf u σ * cf u τ * ∫ (x : Cf n), 1 * ∏ k, (if k = i then d (σ k) (x k) else φ (σ k) (x k)) * if k = i then d (τ k) (x k) else φ (τ k) (x k) ∂PM (nu R) n
  simp only [one_mul] at this
  --> this : ∫ (x : Cf n), … ∂PM (nu R) n = ∑ x, ∑ x_1, cf u x * cf u x_1 * ∫ (x_2 : Cf n), ∏ k, (if k = i then d (x k) (x_2 k) else φ (x k) (x_2 k)) * if k = i then d (x_1 k) (x_2 k) else φ (x_1 k) (x_2 k) ∂PM (nu R) n
  rw [this]; refine sum_congr rfl fun σ _=>?_
  --> σ : Perm (Fin n);  x✝ : σ ∈ univ
  --> ⊢ ∑ x, cf u σ * cf u x * ∫ (x_1 : Cf n), ∏ k, (if k = i then d (σ k) (x_1 k) else φ (σ k) (x_1 k)) * if k = i then d (x k) (x_1 k) else φ (x k) (x_1 k) ∂PM (nu R) n = …
  rw [← sone o fun a b=>∫ y,d a y*d b y ∂nu R]
  --> ⊢ … = ∑ τ, cf u σ * cf u τ * ((∫ (y : Space), d (σ i) y * d (τ i) y ∂nu R) * ∏ k, if k = i then 1 else ∫ (y : Space), φ (σ k) y * φ (τ k) y ∂nu R)
  refine sum_congr rfl fun τ _=>?_
  --> τ : Perm (Fin n);  x✝ : τ ∈ univ
  --> ⊢ cf u σ * cf u τ * ∫ (x : Cf n), ∏ k, (if k = i then d (σ k) (x k) else φ (σ k) (x k)) * if k = i then d (τ k) (x k) else φ (τ k) (x k) ∂PM (nu R) n = …
  rw [integral_fintype_prod_eq_prod fun k y=>(if k=i then d (σ k) y else φ (σ k) y)*(if k=i then d (τ k) y else φ (τ k) y),← Fintype.prod_ite_eq' i (fun _=>∫ y,d (σ i) y*d (τ i) y ∂nu R),← prod_mul_distrib]
  --> ⊢ cf u σ * cf u τ * ∏ i_1, ∫ (x : Space), (if i_1 = i then d (σ i_1) x else φ (σ i_1) x) * if i_1 = i then d (τ i_1) x else φ (τ i_1) x ∂nu R = cf u σ * cf u τ * ∏ x, (if x = i then ∫ (y : Space), d (σ i) y * d (τ i) y ∂nu R else 1) * if x = i then 1 else ∫ (y : Space), φ (σ x) y * φ (τ x) y ∂nu R
  congr 2; ext k; /-> k : Fin n  ⊢ ∫ (x : Space), (if k = i then d (σ k) x else φ (σ k) x) * if k = i then d (τ k) x else φ (τ k) x ∂nu R = (if k = i then … else 1) * if k = i then 1 else ∫ (y : Space), φ (σ k) y * φ (τ k) y ∂nu R -/ by_cases h:k=i <;> simp [h]
def PE (u R) (φ:Fin n→Space→ℝ) (a b:Fin n) := CD R (fun y=>φ a y*φ a y) (fun y=>φ b y*φ b y)-if (a.1<u↔b.1<u) then CD R (fun y=>φ a y*φ b y) (fun y=>φ b y*φ a y) else 0
lemma SDp {φ:Fin (n+1)→Space→ℝ} (o:ON u R φ) (b:∀ a,Bd (φ a)) (i j) :
    ∫ x,1/‖x i-x j‖*SD u (fun _=>φ) x^2 ∂PM (nu R) _=∑ σ:Perm (Fin (n+1)),cf u σ^2*PE u R φ (σ i) (σ j) := by
  by_cases h:j=i; /-> h : j = i -/ simp [h,PE]
  --> h : ¬j = i
  rw [SDe u (fun _=>b) (sing2 R h)]; refine sum_congr rfl fun σ _=>?_
  --> σ : Perm (Fin (n + 1));  x✝ : σ ∈ univ
  --> ⊢ ∑ τ, cf u σ * cf u τ * ∫ (x : Cf (n + 1)), 1 / ‖x i - x j‖ * ∏ k, φ (σ k) (x k) * φ (τ k) (x k) ∂PM (nu R) (n + 1) = cf u σ ^ 2 * PE u R φ (σ i) (σ j)
  have e (τ:Perm (Fin (n+1))) := ptwo (R:=R) _ (fun k=>(b (σ k)).mul (b (τ k))) h
  --> e : ∀ (τ : Perm (Fin (n + 1))), ∫ (x : Cf (n + 1)), 1 / ‖x i - x j‖ * ∏ k, φ (σ k) (x k) * φ (τ k) (x k) ∂PM (nu R) (n + 1) = (CD R (fun x => φ (σ i) x * φ (τ i) x) fun x => φ (σ j) x * φ (τ j) x) * ∏ k, if k = i ∨ k = j then 1 else ∫ (y : Space), φ (σ k) y * φ (τ k) y ∂nu R
  simp only [e]
  --> ⊢ ∑ x, cf u σ * cf u x * ((CD R (fun x_1 => φ (σ i) x_1 * φ (x i) x_1) fun x_1 => φ (σ j) x_1 * φ (x j) x_1) * ∏ k, if k = i ∨ k = j then 1 else ∫ (y : Space), φ (σ k) y * φ (x k) y ∂nu R) = cf u σ ^ 2 * PE u R φ (σ i) (σ j)
  by_cases s:SG u σ; swap; simp [cf,s]
  --> s : SG u σ
  rw [Fintype.sum_eq_add σ (σ*swap i j) (fun e=>h (by simpa using congrArg (· j) e))]
  · rw [prod_eq_one (fun k _=>by simp [o _ _ Iff.rfl]),prod_eq_one (fun k _=>by
      --> k : Fin (n + 1);  x✝ : k ∈ univ
      --> ⊢ (if k = i ∨ k = j then 1 else ∫ (y : Space), φ (σ k) y * φ ((σ * swap i j) k) y ∂nu R) = 1
      split_ifs with c; rfl; push Not at c; /-> c : k ≠ i ∧ k ≠ j  ⊢ ∫ (y : Space), φ (σ k) y * φ ((σ * swap i j) k) y ∂nu R = 1 -/ simp [swap_apply_of_ne_of_ne c.1 c.2,o _ _ Iff.rfl])]
    --> ⊢ cf u σ * cf u σ * ((CD R (fun x => φ (σ i) x * φ (σ i) x) fun x => φ (σ j) x * φ (σ j) x) * 1) + cf u σ * cf u (σ * swap i j) * ((CD R (fun x => φ (σ i) x * φ ((σ * swap i j) i) x) fun x => φ (σ j) x * φ ((σ * swap i j) j) x) * 1) = cf u σ ^ 2 * PE u R φ (σ i) (σ j)
    simp only [PE,s i,s j,Perm.mul_apply,swap_apply_left,swap_apply_right]
    --> ⊢ … + cf u σ * cf u (σ * swap i j) * ((CD R (fun x => φ (σ i) x * φ (σ j) x) fun x => φ (σ j) x * φ (σ i) x) * 1) = cf u σ ^ 2 * ((CD R (fun x => φ (σ i) x * φ (σ i) x) fun x => φ (σ j) x * φ (σ j) x) - if ↑i < u ↔ ↑j < u then CD R (fun x => φ (σ i) x * φ (σ j) x) fun x => φ (σ j) x * φ (σ i) x else 0)
    split_ifs with c
    --> c : ↑i < u ↔ ↑j < u  ⊢ … = cf u σ ^ 2 * (… - …)
    · rw [cfs u σ (Ne.symm h) c]; /-> ⊢ … + cf u σ * -cf u σ * … = … -/ ring
    --> c : ¬(↑i < u ↔ ↑j < u)  ⊢ … = cf u σ ^ 2 * (… - 0)
    · rw [show cf u (σ*swap i j)=0 from if_neg fun t=>c (by simpa [s i] using t j)]; /-> ⊢ … + cf u σ * 0 * … = … -/ ring
  --> ⊢ ∀ (x : Perm (Fin (n + 1))), x ≠ σ ∧ x ≠ σ * swap i j → … = 0
  intro τ h
  --> τ : Perm (Fin (n + 1));  h : τ ≠ σ ∧ τ ≠ σ * swap i j
  --> ⊢ cf u σ * cf u τ * ((CD R (fun x => φ (σ i) x * φ (τ i) x) fun x => φ (σ j) x * φ (τ j) x) * ∏ k, if k = i ∨ k = j then 1 else ∫ (y : Space), φ (σ k) y * φ (τ k) y ∂nu R) = 0
  by_cases t:SG u τ; swap; simp [cf,t]
  --> t : SG u τ
  obtain ⟨k,a,c,b⟩ : ∃ k,k≠i∧k≠j∧σ k≠τ k := by by_contra! c; /-> c : ∀ (k : Fin (n + 1)), k ≠ i → k ≠ j → σ k = τ k  ⊢ False -/ exact (pe2 σ τ i j c).elim h.1 h.2
  rw [prod_eq_zero (mem_univ k)] <;> simp [a,b,c,o _ _ ((s k).trans (t k).symm)]
def Cv {α} [MeasurableSpace α] (μ:Measure α) (F:ℕ→α→ℝ) (f:α→ℝ) := (∀ m,Measurable (F m)) ∧ (∃ C,∀ m x,‖F m x‖≤C) ∧ ∀ᵐ x ∂μ,Tendsto (F · x) atTop (𝓝 (f x))
lemma SDc {F:ℕ→Fin n→Fin n→Space→ℝ} {f:Fin n→Fin n→Space→ℝ} (h:∀ k a,Cv volume (fun m=>F m k a) (f k a)) {w} (i:Integrable w (PM (nu R) n)) :
    (∀ m,Integrable (fun x=>w x*SD u (F m) x^2) (PM (nu R) n)) ∧ Tendsto (fun m=>∫ x,w x*SD u (F m) x^2 ∂PM (nu R) n) atTop (𝓝 (∫ x,w x*SD u f x^2 ∂PM (nu R) n)) := by
  choose C c using fun k a=>(h k a).2.1
  --> C : Fin n → Fin n → ℝ;  c : ∀ (k a : Fin n) (m : ℕ) (x : Space), ‖(fun m => F m k a) m x‖ ≤ C k a
  obtain ⟨D,d⟩ : ∃ D,∀ m x,‖SD u (F m) x^2‖≤D := ⟨(∑ σ:Perm (Fin n),‖cf u σ‖*∏ k,C k (σ k))^2,fun m x=>by
    --> m : ℕ;  x : Cf n  ⊢ ‖SD u (F m) x ^ 2‖ ≤ (∑ σ, ‖cf u σ‖ * ∏ k, C k (σ k)) ^ 2
    rw [norm_pow]; gcongr; refine norm_sum_le_of_le _ fun σ _=>?_
    --> σ : Perm (Fin n);  x✝ : σ ∈ univ  ⊢ ‖cf u σ * ∏ k, F m k (σ k) (x k)‖ ≤ ‖cf u σ‖ * ∏ k, C k (σ k)
    rw [norm_mul,norm_prod]; gcongr; /-> b : Fin n;  a✝ : b ∈ univ  ⊢ ‖F m b (σ b) (x b)‖ ≤ C b (σ b) -/ apply c⟩
  have I (m) : Integrable (fun x=>w x*SD u (F m) x^2) (PM (nu R) n) := Bd.im ⟨by have := fun k a=>(h k a).1 m; unfold SD; fun_prop,D,d m⟩ i
  refine ⟨I,tendsto_integral_of_dominated_convergence _ (fun m=>(I m).1) (i.norm.mul_const D) (fun m=>.of_forall fun x=>norm_mul_le_of_le le_rfl (d m x)) ?_⟩
  --> ⊢ ∀ᵐ (a : Cf n) ∂PM (nu R) n, Tendsto (fun n_1 => w a * SD u (F n_1) a ^ 2) atTop (𝓝 (w a * SD u f a ^ 2))
  have := ae_all_iff.2 fun k=>ae_all_iff.2 fun a=>(Measure.tendsto_eval_ae_ae (μ:=fun _:Fin n=>nu R) (i:=k)).eventually (ae_restrict_of_ae (h k a).2.2)
  --> this : ∀ᵐ (a : Fin n → Space) ∂Measure.pi fun x => nu R, ∀ (i i_1 : Fin n), Tendsto (fun x => (fun m => F m i i_1) x (Function.eval i a)) atTop (𝓝 (f i i_1 (Function.eval i a)))
  exact this.mono fun x hx=>Tendsto.const_mul _ <| (tendsto_finset_sum _ fun σ _=>(tendsto_finset_prod _ fun k _=>hx k _).const_mul _).pow 2
def Reg (R) (f:Space→ℝ) (d:Fin 3→Space→ℝ) := ∃ F:ℕ→Space→ℝ,(∀ m,ContDiff ℝ (⊤:ℕ∞) (F m)) ∧ (∀ m x,R<‖x‖→F m x=0) ∧ Cv volume F f ∧ ∀ k,Cv volume (fun m x=>fderiv ℝ (F m) x (ee k)) (d k)
lemma SDd {φ:Fin n→Space→ℝ} (h:∀ a,Differentiable ℝ (φ a)) (x i v) : fderiv ℝ (SD u fun _=>φ) x (Pi.single i v)=SD u (fun k a y=>if k=i then fderiv ℝ (φ a) y v else φ a y) x := by
  have d : HasFDerivAt (SD u fun _=>φ) _ x := HasFDerivAt.fun_sum (u:=univ) fun (σ:Perm (Fin n)) _=>(HasFDerivAt.finset_prod (u:=univ) fun k _=>(h (σ k) (x k)).hasFDerivAt.comp x (hasFDerivAt_apply (𝕜:=ℝ) k x)).const_mul (cf u σ)
  --> d : HasFDerivAt (SD u fun x => φ) (∑ i, cf u i • ∑ i_1, (∏ j ∈ univ.erase i_1, (fun x => φ) j (i j) (x j)) • fderiv ℝ (φ (i i_1)) (x i_1) ∘SL ContinuousLinearMap.proj i_1) x
  rw [d.fderiv,SD,ContinuousLinearMap.sum_apply]; refine sum_congr rfl fun σ _=>?_
  --> σ : Perm (Fin n);  x✝ : σ ∈ univ
  --> ⊢ (cf u σ • ∑ i, (∏ j ∈ univ.erase i, (fun x => φ) j (σ j) (x j)) • fderiv ℝ (φ (σ i)) (x i) ∘SL ContinuousLinearMap.proj i) (Pi.single i v) = cf u σ * ∏ k, if k = i then (fderiv ℝ (φ (σ k)) (x k)) v else φ (σ k) (x k)
  rw [ContinuousLinearMap.smul_apply,smul_eq_mul,ContinuousLinearMap.sum_apply,Fintype.sum_eq_single i (by intro k h; simp [h]),← prod_erase_mul univ _ (mem_univ i),prod_congr rfl fun k hk=>if_neg (ne_of_mem_erase hk)]
  --> ⊢ cf u σ * (… • …) (Pi.single i v) = cf u σ * ((∏ x_1 ∈ univ.erase i, φ (σ x_1) (x x_1)) * if i = i then (fderiv ℝ (φ (σ i)) (x i)) v else φ (σ i) (x i))
  simp
lemma upN {nuc} {φ:Fin (n+1)→Space→ℝ} {d:Fin (n+1)→Fin 3→Space→ℝ} (o:ON u 12 φ) (b:∀ a,Bd (φ a)) (c:∀ a k,Bd (d a k)) (r:∀ a,Reg 11 (φ a) (d a))
    {V C L} (iV:Integrable V (nu 12)) (hP:∀ x,(molecule (n+1) u nuc).potential x=(∑ i,∑ j,1/‖x i-x j‖)/2-∑ i,V (x i)+C)
    (hL:(∑ k,∑ a,∫ y,d a k y*d a k y ∂nu 12)/2+(∑ a,∑ b,PE u 12 φ a b)/2-(∑ a,∫ y,V y*(φ a y*φ a y) ∂nu 12)+C<L) :
    ∃ ψ,(molecule (n+1) u nuc).IsState ψ ∧ (molecule (n+1) u nuc).energy ψ<L := by
  choose F sm su cv cd using r
  --> F : Fin (n + 1) → ℕ → Space → ℝ;  sm : ∀ (a : Fin (n + 1)) (m : ℕ), ContDiff ℝ (↑⊤) (F a m)
  --> su : ∀ (a : Fin (n + 1)) (m : ℕ) (x : Space), 11 < ‖x‖ → F a m x = 0
  --> cv : ∀ (a : Fin (n + 1)), Cv volume (F a) (φ a)
  --> cd : ∀ (a : Fin (n + 1)) (k : Fin 3), Cv volume (fun m x => (fderiv ℝ (F a m) x) (ee k)) (d a k)
  let μ := PM (nu 12) (n+1)
  let Ψ (m) := SD u fun _ a=>F a m
  have T {w} (i:Integrable w μ) := SDc (u:=u) (F:=fun m _ a=>F a m) (f:=fun _=>φ) (fun _=>cv) i
  --> T : ∀ {w : Cf (n + 1) → ℝ}, Integrable w μ → (∀ (m : ℕ), Integrable (fun x => w x * SD u (fun x a => F a m) x ^ 2) (PM (nu 12) (n + 1))) ∧ Tendsto (fun m => ∫ (x : Cf (n + 1)), w x * SD u (fun x a => F a m) x ^ 2 ∂PM (nu 12) (n + 1)) atTop (𝓝 (∫ (x : Cf (n + 1)), w x * SD u (fun x => φ) x ^ 2 ∂PM (nu 12) (n + 1)))
  have K (k i) := SDc (u:=u) (R:=12) (F:=fun m j a y=>if j=i then fderiv ℝ (F a m) y (ee k) else F a m y) (f:=fun j a y=>if j=i then d a k y else φ a y) (fun j a=>by by_cases h:j=i <;> simp [h,cv,cd]) (integrable_const 1)
  have N := T (integrable_const 1)
  --> N : (∀ (m : ℕ), Integrable (fun x => 1 * SD u (fun x a => F a m) x ^ 2) (PM (nu 12) (n + 1))) ∧ Tendsto (fun m => ∫ (x : Cf (n + 1)), 1 * SD u (fun x a => F a m) x ^ 2 ∂PM (nu 12) (n + 1)) atTop (𝓝 (∫ (x : Cf (n + 1)), 1 * SD u (fun x => φ) x ^ 2 ∂PM (nu 12) (n + 1)))
  have dd (m) := SDd (u:=u) (fun a=>(sm a m).differentiable (by simp))
  --> dd : ∀ (m : ℕ) (x : Cf (n + 1)) (i : Fin (n + 1)) (v : Space), (fderiv ℝ (SD u fun x a => F a m) x) (Pi.single i v) = SD u (fun k a y => if k = i then (fderiv ℝ (F a m) y) v else F a m y) x
  simp only [one_mul,← dd] at K N
  --> K : ∀ (k : Fin 3) (i : Fin (n + 1)), (∀ (m : ℕ), Integrable (fun x => (fderiv ℝ (SD u fun x a => F a m) x) (Pi.single i (ee k)) ^ 2) (PM (nu 12) (n + 1))) ∧ Tendsto (fun m => ∫ (x : Cf (n + 1)), (fderiv ℝ (SD u fun x a => F a m) x) (Pi.single i (ee k)) ^ 2 ∂PM (nu 12) (n + 1)) atTop (𝓝 (∫ (x : Cf (n + 1)), SD u (fun j a y => if j = i then d a k y else φ a y) x ^ 2 ∂PM (nu 12) (n + 1)))
  --> N : (∀ (m : ℕ), Integrable (fun x => SD u (fun x a => F a m) x ^ 2) (PM (nu 12) (n + 1))) ∧ Tendsto (fun m => ∫ (x : Cf (n + 1)), SD u (fun x a => F a m) x ^ 2 ∂PM (nu 12) (n + 1)) atTop (𝓝 (∫ (x : Cf (n + 1)), SD u (fun x => φ) x ^ 2 ∂PM (nu 12) (n + 1)))
  have n1 := SDv o b (integrable_const 1) 0
  --> n1 : ∫ (x : Cf (n + 1)), 1 * SD u (fun x => φ) x ^ 2 ∂PM (nu 12) (n + 1) = ∑ σ, cf u σ ^ 2 * ∫ (y : Space), 1 * (φ (σ 0) y * φ (σ 0) y) ∂nu 12
  simp only [one_mul,o _ _ Iff.rfl,if_true,mul_one] at n1
  --> n1 : ∫ (x : Cf (n + 1)), SD u (fun x => φ) x ^ 2 ∂PM (nu 12) (n + 1) = ∑ x, cf u x ^ 2
  rw [n1,← ZZ] at N
  --> N : … ∧ Tendsto … atTop (𝓝 (ZZ u (n + 1)))
  have P (i j) := T (w:=fun x=>1/‖x i-x j‖) (by by_cases h:j=i; simp [h]; /-> i j : Fin (n + 1);  h : ¬j = i  ⊢ Integrable (fun x => 1 / ‖x i - x j‖) μ -/ exact sing2 _ h)
  --> P : ∀ (i j : Fin (n + 1)), (∀ (m : ℕ), Integrable (fun x => 1 / ‖x i - x j‖ * SD u (fun x a => F a m) x ^ 2) (PM (nu 12) (n + 1))) ∧ Tendsto (fun m => ∫ (x : Cf (n + 1)), 1 / ‖x i - x j‖ * SD u (fun x a => F a m) x ^ 2 ∂PM (nu 12) (n + 1)) atTop (𝓝 (∫ (x : Cf (n + 1)), 1 / ‖x i - x j‖ * SD u (fun x => φ) x ^ 2 ∂PM (nu 12) (n + 1)))
  have W (i) := T (iev iV i)
  --> W : ∀ (i : Fin (n + 1)), (∀ (m : ℕ), Integrable (fun x => V (x i) * SD u (fun x a => F a m) x ^ 2) (PM (nu 12) (n + 1))) ∧ Tendsto (fun m => ∫ (x : Cf (n + 1)), V (x i) * SD u (fun x a => F a m) x ^ 2 ∂PM (nu 12) (n + 1)) atTop (𝓝 (∫ (x : Cf (n + 1)), V (x i) * SD u (fun x => φ) x ^ 2 ∂PM (nu 12) (n + 1)))
  have t := ((((tendsto_finset_sum univ fun k _=>tendsto_finset_sum univ fun i _=>(K k i).2).div_const 2).add ((tendsto_finset_sum univ fun i _=>tendsto_finset_sum univ fun j _=>(P i j).2).div_const 2)).sub (tendsto_finset_sum univ fun i _=>(W i).2)).add (N.2.const_mul C)
  have z := ZZp u (n:=n+1)
  --> z : 0 < ZZ u (n + 1)
  obtain ⟨m,lt,pos⟩ := ((t.eventually_lt (N.2.const_mul L) (by
    --> ⊢ (∑ c, ∑ c_1, ∫ (x : Cf (n + 1)), SD u (fun j a y => if j = c_1 then d a c y else φ a y) x ^ 2 ∂PM (nu 12) (n + 1)) / 2 + (∑ c, ∑ c_1, ∫ (x : Cf (n + 1)), 1 / ‖x c - x c_1‖ * SD u (fun x => φ) x ^ 2 ∂PM (nu 12) (n + 1)) / 2 - ∑ c, ∫ (x : Cf (n + 1)), V (x c) * SD u (fun x => φ) x ^ 2 ∂PM (nu 12) (n + 1) + C * ZZ u (n + 1) < L * ZZ u (n + 1)
    simp only [SDk o b (fun a=>c a _),SDp o b,SDv o b iV]
    --> ⊢ (∑ x, ZZ u (n + 1) * ∑ a, ∫ (y : Space), d a x y * d a x y ∂nu 12) / 2 + (∑ x, ∑ x_1, ∑ σ, cf u σ ^ 2 * PE u 12 φ (σ x) (σ x_1)) / 2 - ∑ x, ∑ σ, cf u σ ^ 2 * ∫ (y : Space), V y * (φ (σ x) y * φ (σ x) y) ∂nu 12 + C * ZZ u (n + 1) < L * ZZ u (n + 1)
    rw [zs fun a=>∫ y,V y*(φ a y*φ a y) ∂nu 12]
    --> ⊢ … - ZZ u (n + 1) * ∑ a, ∫ (y : Space), V y * (φ a y * φ a y) ∂nu 12 + C * ZZ u (n + 1) < L * ZZ u (n + 1)
    have e (i) : ∑ j,∑ σ:Perm (Fin (n+1)),cf u σ^2*PE u 12 φ (σ i) (σ j)=∑ σ:Perm (Fin (n+1)),cf u σ^2*∑ j,PE u 12 φ (σ i) j := by
      rw [sum_comm]; /-> ⊢ ∑ y, ∑ x, cf u y ^ 2 * PE u 12 φ (y i) (y x) = ∑ σ, cf u σ ^ 2 * ∑ j, PE u 12 φ (σ i) j -/ simp only [← mul_sum,Equiv.sum_comp]
    simp only [e]; rw [zs fun a=>∑ j,PE u 12 φ a j,← mul_sum]
    --> ⊢ (ZZ u (n + 1) * ∑ i, ∑ a, ∫ (y : Space), d a i y * d a i y ∂nu 12) / 2 + (ZZ u (n + 1) * ∑ a, ∑ j, PE u 12 φ a j) / 2 - … + C * ZZ u (n + 1) < L * ZZ u (n + 1)
    linarith only [mul_lt_mul_of_pos_left hL z])).and (N.2.eventually_const_lt z)).exists
  --> m : ℕ;  pos : 0 < ∫ (x : Cf (n + 1)), SD u (fun x a => F a m) x ^ 2 ∂PM (nu 12) (n + 1)
  have i1 := (integrable_finset_sum univ fun k _=>integrable_finset_sum univ fun i _=>(K k i).1 m).div_const 2
  --> i1 : Integrable (fun x => (∑ i, ∑ i_1, (fderiv ℝ (SD u fun x a => F a m) x) (Pi.single i_1 (ee i)) ^ 2) / 2) (PM (nu 12) (n + 1))
  have i2 := (integrable_finset_sum univ fun k _=>integrable_finset_sum univ fun i _=>(P k i).1 m).div_const 2
  --> i2 : Integrable (fun x => (∑ i, ∑ i_1, 1 / ‖x i - x i_1‖ * SD u (fun x a => F a m) x ^ 2) / 2) (PM (nu 12) (n + 1))
  have i3 := integrable_finset_sum univ fun i _=>(W i).1 m
  --> i3 : Integrable (fun a => ∑ i, V (a i) * SD u (fun x a => F a m) a ^ 2) (PM (nu 12) (n + 1))
  rw [← iss _ _ fun k _ i _=>(K k i).1 m,← iss _ _ fun k _ i _=>(P k i).1 m,← integral_finset_sum _ fun i _=>(W i).1 m,← integral_div,← integral_div,← integral_const_mul C,← integral_add' i1 i2,← integral_sub' (i1.add i2) i3,← integral_add' ((i1.add i2).sub i3) ((N.1 m).const_mul C)] at lt
  --> lt : ∫ (a : Cf (n + 1)), ((((fun x => (∑ i, ∑ i_1, (fderiv ℝ (SD u fun x a => F a m) x) (Pi.single i_1 (ee i)) ^ 2) / 2) + fun x => (∑ i, ∑ i_1, 1 / ‖x i - x i_1‖ * SD u (fun x a => F a m) x ^ 2) / 2) - fun a => ∑ i, V (a i) * SD u (fun x a => F a m) a ^ 2) + fun x => C * SD u (fun x a => F a m) x ^ 2) a ∂PM (nu 12) (n + 1) < L * ∫ (x : Cf (n + 1)), SD u (fun x a => F a m) x ^ 2 ∂PM (nu 12) (n + 1)
  have S : tsupport (Ψ m)⊆Metric.closedBall 0 11 := closure_minimal (fun x hx=>by
    --> x : Cf (n + 1);  hx : x ∈ Function.support (Ψ m)  ⊢ x ∈ Metric.closedBall 0 11
    rw [mem_closedBall_zero_iff,pi_norm_le_iff_of_nonneg (by norm_num)]
    --> ⊢ ∀ (i : Fin (n + 1)), ‖x i‖ ≤ 11
    intro i; by_contra! h
    --> i : Fin (n + 1);  h : 11 < ‖x i‖  ⊢ False
    exact hx (sum_eq_zero fun σ _=>mul_eq_zero_of_right _ (prod_eq_zero (mem_univ i) (su _ _ _ h)))) Metric.isClosed_closedBall
  have I (g:Cf (n+1)→ℝ) (h:∀ x,Ψ m x=0→fderiv ℝ (Ψ m) x=0→ g x=0) : ∫ x,g x=∫ x,g x ∂PM (nu 12) _ := by
    rw [pmb _ (by norm_num)]; refine (setIntegral_eq_integral_of_forall_compl_eq_zero fun x hx=>?_).symm
    --> x : Cf (n + 1);  hx : x ∉ Metric.ball 0 12  ⊢ g x = 0
    have : x∉tsupport (Ψ m) := fun h=>hx (Metric.closedBall_subset_ball (by norm_num) (S h))
    exact h x (image_eq_zero_of_notMem_tsupport this) (fderiv_of_notMem_tsupport ℝ this)
  --> I : ∀ (g : Cf (n + 1) → ℝ), (∀ (x : Cf (n + 1)), Ψ m x = 0 → fderiv ℝ (Ψ m) x = 0 → g x = 0) → ∫ (x : Cf (n + 1)), g x = ∫ (x : Cf (n + 1)), g x ∂PM (nu 12) (n + 1)
  have s : ContDiff ℝ (⊤:ℕ∞) (Ψ m) := ContDiff.sum fun σ _=>contDiff_const.mul (contDiff_prod fun k _=>(sm _ _).comp (contDiff_apply ℝ Space k))
  obtain ⟨a,ha⟩ : ∃ a:ℝ,a^2=(∫ x,Ψ m x^2 ∂μ)⁻¹ := ⟨_,sq_sqrt (inv_nonneg.2 pos.le)⟩
  refine ⟨fun x=>a*Ψ m x,⟨contDiff_const.mul s,HasCompactSupport.mul_left (f:=fun _=>a) ((isCompact_closedBall _ _).of_isClosed_subset (isClosed_tsupport _) S),fun i j h e x=>by simp only [Ψ,SDa u _ i j h e,mul_neg],?_⟩,?_⟩
  --> ⊢ ∫ (x : Fin (n + 1) → Space), (fun x => a * Ψ m x) x ^ 2 = 1
  · rw [I _ (by intro x h _; simp [h])]; simp only [mul_pow,integral_const_mul,ha]; /-> ⊢ (∫ (x : Cf (n + 1)), Ψ m x ^ 2 ∂μ)⁻¹ * ∫ (a : Cf (n + 1)), Ψ m a ^ 2 ∂PM (nu 12) (n + 1) = 1 -/ exact inv_mul_cancel₀ pos.ne'
  --> ⊢ ((molecule (n + 1) u nuc).energy fun x => a * Ψ m x) < L
  · refine lt_of_eq_of_lt ?_ ((inv_mul_lt_iff₀' pos).2 lt)
    --> ⊢ … = (∫ (x : Cf (n + 1)), SD u (fun x a => F a m) x ^ 2 ∂PM (nu 12) (n + 1))⁻¹ * ∫ (a : Cf (n + 1)), ((((fun x => (∑ i, ∑ i_1, (fderiv ℝ (SD u fun x a => F a m) x) (Pi.single i_1 (ee i)) ^ 2) / 2) + fun x => (∑ i, ∑ i_1, 1 / ‖x i - x i_1‖ * SD u (fun x a => F a m) x ^ 2) / 2) - fun a => ∑ i, V (a i) * SD u (fun x a => F a m) a ^ 2) + fun x => C * SD u (fun x a => F a m) x ^ 2) a ∂PM (nu 12) (n + 1)
    have D (x) := fderiv_const_mul (s.differentiable (by simp) x) a
    --> D : ∀ (x : Cf (n + 1)), fderiv ℝ (fun y => a * Ψ m y) x = a • fderiv ℝ (Ψ m) x
    rw [Particles.energy,I _ (by intro x h g; simp [kinetic,D,h,g]),← ha,← integral_const_mul]
    --> ⊢ ∫ (x : Cf (n + 1)), kinetic (molecule (n + 1) u nuc).mass (fun x => a * Ψ m x) x + (molecule (n + 1) u nuc).potential x * (a * Ψ m x) ^ 2 ∂PM (nu 12) (n + 1) = ∫ (a_1 : Cf (n + 1)), a ^ 2 * … a_1 ∂PM (nu 12) (n + 1)
    congr 1; ext x; rw [hP,kinetic,sum_comm]
    --> x : Cf (n + 1)
    --> ⊢ ∑ y, ∑ x_1, (fderiv ℝ (fun x => a * Ψ m x) x) (Pi.single x_1 (EuclideanSpace.single y 1)) ^ 2 / (2 * (molecule (n + 1) u nuc).mass x_1) + ((∑ i, ∑ j, 1 / ‖x i - x j‖) / 2 - ∑ i, V (x i) + C) * (a * Ψ m x) ^ 2 = a ^ 2 * … x
    simp only [D,molecule,Pi.add_apply,Pi.sub_apply,ContinuousLinearMap.smul_apply,smul_eq_mul,mul_pow,← sum_div,← mul_sum,← sum_mul]
    --> ⊢ (a ^ 2 * ∑ i, ∑ i_1, (fderiv ℝ (Ψ m) x) (Pi.single i_1 (EuclideanSpace.single i 1)) ^ 2) / (2 * 1) + … * (a ^ 2 * Ψ m x ^ 2) = a ^ 2 * (… + (∑ i, ∑ i_1, 1 / ‖x i - x i_1‖) * SD u (fun x a => F a m) x ^ 2 / 2 - (∑ i, V (x i)) * SD u (fun x a => F a m) x ^ 2 + C * SD u (fun x a => F a m) x ^ 2)
    simp only [Ψ,ee]; /-> ⊢ (a ^ 2 * ∑ x_1, ∑ x_2, … (Pi.single x_2 (EuclideanSpace.single x_1 1)) ^ 2) / (2 * 1) + ((∑ i, ∑ j, 1 / ‖x i - x j‖) / 2 - ∑ i, V (x i) + C) * (a ^ 2 * SD u (fun x a => F a m) x ^ 2) = a ^ 2 * ((∑ i, ∑ i_1, (fderiv ℝ (SD u fun x a => F a m) x) (Pi.single i_1 (EuclideanSpace.single i 1)) ^ 2) / 2 + … - … + C * SD u (fun x a => F a m) x ^ 2) -/ ring
end
lemma ix1 (i) : ∫ w,w.1 i ∂sg=0 := by
  have := sinv (LinearIsometryEquiv.neg ℝ) (fun x=>x i) (by fun_prop)
  --> this : ∫ (w : ↑Sp), ((LinearIsometryEquiv.neg ℝ) ↑w).ofLp i ∂sg = ∫ (w : ↑Sp), (↑w).ofLp i ∂sg
  simp [integral_neg] at this; /-> this : -∫ (a : ↑Sp), (↑a).ofLp i ∂sg = ∫ (a : ↑Sp), (↑a).ofLp i ∂sg -/ linarith
lemma ix2 (i j) : ∫ w,w.1 i*w.1 j ∂sg=if i=j then 4*π/3 else 0 := by
  have a (i) : ∫ w,w.1 i*w.1 i ∂sg=4*π/3 := by
    have := smom ⟨ee i,by simp [ee]⟩ 2
    --> this : ∫ (w : ↑Sp), ⟪↑⟨ee i, ⋯⟩, ↑w⟫ ^ 2 ∂sg = 2 * π * ∫ (t : ℝ) in -1..1, t ^ 2
    simp only [integral_pow] at this
    --> this : ∫ (w : ↑Sp), ⟪ee i, ↑w⟫ ^ 2 ∂sg = 2 * π * ((1 ^ (2 + 1) - (-1) ^ (2 + 1)) / (↑2 + 1))
    norm_num [ee,EuclideanSpace.inner_single_left,sq] at this; /-> this : ∫ (w : ↑Sp), (↑w).ofLp i * (↑w).ofLp i ∂sg = 2 * π * (2 / 3) -/ linarith
  have b (i) : ∫ w,w.1 i*w.1 (i+1) ∂sg=0 := by
    have := Lint (evd (.X (i+1)^2)) i
    --> this : ∫ (w : ↑Sp), LL i (ev (MvPolynomial.X (i + 1) ^ 2)) ↑w ∂sg = 0
    have e (x) : LL i (ev (.X (i+1)^2)) x=2*(x i*x (i+1)) := by rw [Lev]; simp [LP,ev]; /-> ⊢ x.ofLp i * (2 * x.ofLp (i + 1)) = 2 * (x.ofLp i * x.ofLp (i + 1)) -/ ring
    simpa [e,integral_const_mul] using this
  split_ifs with h
  --> h : i = j  ⊢ ∫ (w : ↑Sp), (↑w).ofLp i * (↑w).ofLp j ∂sg = 4 * π / 3
  · rw [h,a]
  --> h : ¬i = j  ⊢ ∫ (w : ↑Sp), (↑w).ofLp i * (↑w).ofLp j ∂sg = 0
  obtain rfl|rfl : j=i+1∨i=j+1 := by omega
  --> ⊢ ∫ (w : ↑Sp), (↑w).ofLp i * (↑w).ofLp (i + 1) ∂sg = 0
  · exact b i
  --> ⊢ ∫ (w : ↑Sp), (↑w).ofLp (j + 1) * (↑w).ofLp j ∂sg = 0
  · simpa only [mul_comm] using b j
def YP : Fin 4→Po := Fin.cons (.C √(1/(4*π))) fun i=>.C √(3/(4*π))*.X i
def yl (a:Fin 4) : ℕ := if a=0 then 0 else 1
lemma Yo (a b) : ∫ w,ev (YP a) w*ev (YP b) w ∂sg=if a=b then 1 else 0 := by
  have p := mul_self_sqrt (show 0≤1/(4*π) by positivity)
  --> p : √(1 / (4 * π)) * √(1 / (4 * π)) = 1 / (4 * π)
  have q := mul_self_sqrt (show 0≤3/(4*π) by positivity)
  --> q : √(3 / (4 * π)) * √(3 / (4 * π)) = 3 / (4 * π)
  unfold YP; generalize √(1/(4*π))=s at *; generalize √(3/(4*π))=t at *
  --> s : ℝ;  p : s * s = 1 / (4 * π);  t : ℝ;  q : t * t = 3 / (4 * π)
  --> ⊢ ∫ (w : ↑Sp), ev (Fin.cons (MvPolynomial.C s) (fun i => MvPolynomial.C t * MvPolynomial.X i) a) ↑w * ev (Fin.cons (MvPolynomial.C s) (fun i => MvPolynomial.C t * MvPolynomial.X i) b) ↑w ∂sg = if a = b then 1 else 0
  induction a using Fin.cases <;> induction b using Fin.cases <;> simp [ev,mul_mul_mul_comm t _ t,integral_const_mul,integral_mul_const,ix1,ix2,p,q,(Fin.succ_ne_zero _).symm] <;> field_simp
lemma Ye (a x) : ev (DP (YP a)) x= -2*ll (yl a)*ev (YP a) x := by
  induction a using Fin.cases with
  --> ⊢ ev (DP (YP 0)) x = -2 * ll (yl 0) * ev (YP 0) x
  | zero => simp [YP,yl,ll,DP,LP,ev]
  --> i : Fin 3  ⊢ ev (DP (YP i.succ)) x = -2 * ll (yl i.succ) * ev (YP i.succ) x
  | succ i => simp only [YP,Fin.cons_succ]; /-> ⊢ ev (DP (MvPolynomial.C √(3 / (4 * π)) * MvPolynomial.X i)) x = -2 * ll (yl i.succ) * ev (MvPolynomial.C √(3 / (4 * π)) * MvPolynomial.X i) x -/ fin_cases i <;> simp [yl,ll,DP,LP,ev,Fin.sum_univ_three] <;> ring
def yc (a) (f:Space→ℝ) := ∫ w,f w*ev (YP a) w ∂sg
lemma ys {f:Space→ℝ} (h:Continuous f) (c:Fin 4→ℝ) : ∫ w,f w*∑ a,c a*ev (YP a) w ∂sg=∑ a,c a*yc a f := by
  simp only [mul_sum]; rw [integral_finset_sum _ fun _ _=>by sint]; /-> ⊢ ∑ i, ∫ (a : ↑Sp), f ↑a * (c i * ev (YP i) ↑a) ∂sg = ∑ a, c a * yc a f -/ simp only [mul_left_comm (f _),integral_const_mul,yc]
lemma yy (c:Fin 4→ℝ) (b) : yc b (fun x=>∑ a,c a*ev (YP a) x)=c b := by
  simp only [yc,mul_comm _ (ev (YP b) _)]; rw [ys (evc _)]; /-> ⊢ ∑ a, c a * yc a (ev (YP b)) = c b -/ simp [yc,Yo]
lemma sqe {f g:Sp→ℝ} (a:Continuous f) (b:Continuous g) : ∫ w,(f w-g w)^2 ∂sg=(∫ w,f w^2 ∂sg)-2*(∫ w,f w*g w ∂sg)+∫ w,g w*g w ∂sg := by
  rw [← integral_const_mul,← integral_sub (by sint) (by sint),← integral_add (by sint) (by sint)]; congr 1; ext; /-> x✝ : ↑Sp  ⊢ (f x✝ - g x✝) ^ 2 = f x✝ ^ 2 - 2 * (f x✝ * g x✝) + g x✝ * g x✝ -/ ring
lemma pyt {f:Space→ℝ} (h:Continuous f) : ∫ w,(f w-∑ a,yc a f*ev (YP a) w)^2 ∂sg=(∫ w,f w^2 ∂sg)-∑ a,yc a f^2 := by
  rw [sqe (by fun_prop) (by fun_prop),ys h,ys (f:=fun x=>∑ a,yc a f*ev (YP a) x) (by fun_prop)]; simp only [yy,sq]; /-> ⊢ ∫ (w : ↑Sp), f ↑w * f ↑w ∂sg - 2 * ∑ a, yc a f * yc a f + ∑ a, yc a f * yc a f = ∫ (w : ↑Sp), f ↑w * f ↑w ∂sg - ∑ x, yc x f * yc x f -/ ring
lemma angu {f:Space→ℝ} (h:ContDiff ℝ 1 f) : 6*(∫ w,(f w-∑ a,yc a f*ev (YP a) w)^2 ∂sg)+2*∑ a,ll (yl a)*yc a f^2≤∑ i,∫ w,LL i f w^2 ∂sg := by
  let Q := ∑ a,yc a f • YP a
  have c := h.continuous
  --> c : Continuous f
  have q : ev Q=fun x=>∑ a,yc a f*ev (YP a) x := by ext; /-> x✝ : Space  ⊢ ev Q x✝ = ∑ a, yc a f * ev (YP a) x✝ -/ simp only [Q,evs,evm]
  have d (x) : ev (DP Q) x=∑ a,(yc a f*(-2*ll (yl a)))*ev (YP a) x := by
    rw [show DP Q=∑ a,yc a f • DP (YP a) by change DL _=∑ a,yc a f • DL (YP a); /-> ⊢ DL Q = ∑ a, yc a f • DL (YP a) -/ simp [Q]]
    --> ⊢ ev (∑ a, yc a f • DP (YP a)) x = ∑ a, yc a f * (-2 * ll (yl a)) * ev (YP a) x
    simp only [evs,evm,Ye,mul_assoc]
  clear_value Q
  have o (a) : ∫ w,(f w-ev Q w)*ev (YP a) w ∂sg=0 := by
    simp only [sub_mul]; /-> ⊢ ∫ (w : ↑Sp), f ↑w * ev (YP a) ↑w - ev Q ↑w * ev (YP a) ↑w ∂sg = 0 -/ rw [integral_sub (by sint) (by sint),← yc,← yc,q,yy,sub_self]
  have p := poinc (h.sub (evd Q)) (by simpa [YP,ev,integral_mul_const,(sqrt_pos.2 pi_pos).ne'] using o 0) (fun i=>by
    --> i : Fin 3  ⊢ ∫ (w : ↑Sp), (f ↑w - ev Q ↑w) * (↑w).ofLp i ∂sg = 0
    have := o i.succ
    --> this : ∫ (w : ↑Sp), (f ↑w - ev Q ↑w) * ev (YP i.succ) ↑w ∂sg = 0
    simp only [show ∀ x,ev (YP i.succ) x=x i*√(3/(4*π)) by intro x; simp [YP,ev,mul_comm],← mul_assoc,integral_mul_const] at this
    --> this : (∫ (a : ↑Sp), (f ↑a - ev Q ↑a) * (↑a).ofLp i ∂sg) * √(3 / (4 * π)) = 0
    exact (mul_eq_zero.1 this).resolve_right (by positivity))
  --> p : 6 * ∫ (w : ↑Sp), (f ↑w - ev Q ↑w) ^ 2 ∂sg ≤ ∑ i, ∫ (w : ↑Sp), LL i (fun x => f x - ev Q x) ↑w ^ 2 ∂sg
  have e (i) : ∫ w,LL i (fun x=>f x-ev Q x) w^2 ∂sg=(∫ w,LL i f w^2 ∂sg)-2*(∫ w,LL i f w*ev (LP i Q) w ∂sg)+∫ w,LL i (ev Q) w*ev (LP i Q) w ∂sg := by
    have := LLc h i
    --> this : Continuous (LL i f)
    simp only [Lev]; rw [← sqe (by fun_prop) (by fun_prop)]; congr 1; ext w
    --> w : ↑Sp  ⊢ LL i (fun x => f x - ev Q x) ↑w ^ 2 = (LL i f ↑w - ev (LP i Q) ↑w) ^ 2
    rw [← Lev,LL,fderiv_fun_sub (h.differentiable one_ne_zero _) ((evd _).differentiable one_ne_zero _)]; /-> ⊢ (fderiv ℝ f ↑w - fderiv ℝ (ev Q) ↑w) (JJ i ↑w) ^ 2 = (LL i f ↑w - LL i (ev Q) ↑w) ^ 2 -/ rfl
  simp only [e,sum_add_distrib,sum_sub_distrib,← mul_sum,green h,green (evd Q),d,ys c,ys (evc Q)] at p
  --> p : … ≤ ∑ x, ∫ (w : ↑Sp), LL x f ↑w ^ 2 ∂sg - 2 * -∑ a, yc a f * (-2 * ll (yl a)) * yc a f + -∑ a, yc a f * (-2 * ll (yl a)) * yc a (ev Q)
  rw [q] at p; simp only [yy] at p
  --> p : 6 * ∫ (w : ↑Sp), (f ↑w - ∑ a, yc a f * ev (YP a) ↑w) ^ 2 ∂sg ≤ … + -∑ a, yc a f * (-2 * ll (yl a)) * yc a f
  simp only [Fin.sum_univ_four] at p ⊢; /-> ⊢ 6 * ∫ (w : ↑Sp), (f ↑w - (yc 0 f * ev (YP 0) ↑w + yc 1 f * ev (YP 1) ↑w + yc 2 f * ev (YP 2) ↑w + yc 3 f * ev (YP 3) ↑w)) ^ 2 ∂sg + 2 * (ll (yl 0) * yc 0 f ^ 2 + ll (yl 1) * yc 1 f ^ 2 + ll (yl 2) * yc 2 f ^ 2 + ll (yl 3) * yc 3 f ^ 2) ≤ ∑ i, ∫ (w : ↑Sp), LL i f ↑w ^ 2 ∂sg -/ linarith only [p]
lemma sswap {F:ℝ→Sp→ℝ} (h:Continuous F.uncurry) (p:∀ w,0≤∫ r in (0:ℝ)..3.55,F r w) : 0≤∫ r in (0:ℝ)..3.55,∫ w,F r w ∂sg := by
  simp only [intervalIntegral.integral_of_le (show (0:ℝ)≤3.55 by norm_num),← integral_Icc_eq_integral_Ioc] at p ⊢
  --> p : ∀ (w : ↑Sp), 0 ≤ ∫ (r : ℝ) in Set.Icc 0 3.55, F r w ∂volume
  --> ⊢ 0 ≤ ∫ (r : ℝ) in Set.Icc 0 3.55, ∫ (w : ↑Sp), F r w ∂sg ∂volume
  rw [integral_integral_swap]; /-> ⊢ 0 ≤ ∫ (y : ↑Sp), ∫ (x : ℝ) in Set.Icc 0 3.55, F x y ∂volume ∂sg -/ exact integral_nonneg p
  --> ⊢ Integrable (Function.uncurry F) ((volume.restrict (Set.Icc 0 3.55)).prod sg)
  rw [← Measure.restrict_univ (μ:=sg),Measure.prod_restrict]
  --> ⊢ Integrable (Function.uncurry F) ((volume.prod sg).restrict (Set.Icc 0 3.55 ×ˢ Set.univ))
  exact h.continuousOn.integrableOn_compact (isCompact_Icc.prod isCompact_univ)
lemma ball0 (H:Facts) {W} (A:Adm W) {f:Space→ℝ} (h:ContDiff ℝ 1 f) (I:IntegrableOn (fun x=>gr f x+W ‖x‖/‖x‖^2*f x^2) (Bl 3.55)) :
    0≤(∫ x in Bl 3.55,gr f x+W ‖x‖/‖x‖^2*f x^2)+∑ a,∑ k∈range 3,fn (yl a) k (fun r=>yc a fun x=>f (r • x))^2 := by
  have c0 := h.continuous; have c1 := h.continuous_fderiv one_ne_zero; have c2 := A.1
  --> c0 : Continuous f;  c1 : Continuous (fderiv ℝ f);  c2 : Continuous W
  have d (r:ℝ) (x:Space) : HasDerivAt (fun r:ℝ=>f (r • x)) (fderiv ℝ f (r • x) x) r :=
    (h.differentiable one_ne_zero _).hasFDerivAt.comp_hasDerivAt r (by simpa using (hasDerivAt_id' r).smul_const x)
  let c (a) (r:ℝ) := yc a fun x=>f (r • x)
  let e (a) (r:ℝ) := yc a fun x=>fderiv ℝ f (r • x) x
  have cc (a) : Continuous (c a) := scont (by fun_prop)
  have ce (a) : Continuous (e a) := scont (by fun_prop)
  have dc (a r) : HasDerivAt (c a) (e a r) r := sder (f:=fun r w=>f (r • w.1)*ev (YP a) w) (g:=fun r w=>fderiv ℝ f (r • w.1) w*ev (YP a) w) (by fun_prop) (by fun_prop) (fun r w=>(d r w).mul_const _) r
  have p := sum_nonneg (s:=univ) fun a _=>radial H A (l:=yl a) (by unfold yl; split_ifs <;> omega) (dc a) (ce a)
  --> p : 0 ≤ ∑ i, ((∫ (r : ℝ) in 0..3.55, r ^ 2 / 2 * e i r ^ 2 + (W r + ll (yl i)) * c i r ^ 2) + ∑ k ∈ range 3, fn (yl i) k (c i) ^ 2)
  rw [sum_add_distrib,← intervalIntegral.integral_finset_sum fun _ _=>by iint] at p
  --> p : 0 ≤ (∫ (x : ℝ) in 0..3.55, ∑ i, (x ^ 2 / 2 * e i x ^ 2 + (W x + ll (yl i)) * c i x ^ 2)) + ∑ x, ∑ k ∈ range 3, fn (yl x) k (c x) ^ 2
  let F (r:ℝ) (w:Sp) := r^2/2*(fderiv ℝ f (r • w.1) w-∑ a,e a r*ev (YP a) w)^2+(W r+ll 2)*(f (r • w.1)-∑ a,c a r*ev (YP a) w)^2
  have cF : Continuous F.uncurry := by simp only [F]; /-> ⊢ Continuous (Function.uncurry fun r w => r ^ 2 / 2 * ((fderiv ℝ f (r • ↑w)) ↑w - ∑ a, e a r * ev (YP a) ↑w) ^ 2 + (W r + ll 2) * (f (r • ↑w) - ∑ a, c a r * ev (YP a) ↑w) ^ 2) -/ fun_prop
  have q := sswap cF fun w=>by
    --> w : ↑Sp  ⊢ 0 ≤ ∫ (r : ℝ) in 0..3.55, F r w
    have := radial H A (l:=2) (by omega) (fun r=>(d r w).sub (HasDerivAt.fun_sum (u:=univ) fun a _=>(dc a r).mul_const (ev (YP a) w))) (by fun_prop)
    --> this : 0 ≤ (∫ (r : ℝ) in 0..3.55, r ^ 2 / 2 * ((fderiv ℝ f (r • ↑w)) ↑w - ∑ i, e i r * ev (YP i) ↑w) ^ 2 + (W r + ll 2) * ((fun r => f (r • ↑w)) - fun y => ∑ i, c i y * ev (YP i) ↑w) r ^ 2) + ∑ k ∈ range 3, fn 2 k ((fun r => f (r • ↑w)) - fun y => ∑ i, c i y * ev (YP i) ↑w) ^ 2
    rwa [sum_eq_zero (s:=range 3),add_zero] at this
    --> ⊢ ∀ x ∈ range 3, fn 2 x ((fun r => f (r • ↑w)) - fun y => ∑ i, c i y * ev (YP i) ↑w) ^ 2 = 0
    intro k hk; rw [fn,sum_eq_zero fun i hi=>by rw [H.2.2.2.2.2.2.2.2.2.1 k (mem_range.1 hk) i (mem_range.1 hi),zero_mul]]; /-> k : ℕ;  hk : k ∈ range 3  ⊢ 0 ^ 2 = 0 -/ simp
  --> q : 0 ≤ ∫ (r : ℝ) in 0..3.55, ∫ (w : ↑Sp), F r w ∂sg
  rw [polar (by norm_num) I (fun r=>∫ w,r^2*gr f (r • w.1)+W r*f (r • w.1)^2 ∂sg) (by
    --> ⊢ ∀ (r : ℝ), 0 < r → r < 3.55 → r ^ 2 * ∫ (w : ↑Sp), gr f (r • ↑w) + W ‖r • ↑w‖ / ‖r • ↑w‖ ^ 2 * f (r • ↑w) ^ 2 ∂sg = ∫ (w : ↑Sp), r ^ 2 * gr f (r • ↑w) + W r * f (r • ↑w) ^ 2 ∂sg
    intro r a _; rw [← integral_const_mul]; congr 1; ext w; rw [spr _ a.le]; /-> r : ℝ;  a : 0 < r;  a✝ : r < 3.55;  w : ↑Sp  ⊢ r ^ 2 * (gr f (r • ↑w) + W r / r ^ 2 * f (r • ↑w) ^ 2) = r ^ 2 * gr f (r • ↑w) + W r * f (r • ↑w) ^ 2 -/ field_simp)]
  --> ⊢ 0 ≤ (∫ (r : ℝ) in 0..3.55, ∫ (w : ↑Sp), r ^ 2 * gr f (r • ↑w) + W r * f (r • ↑w) ^ 2 ∂sg) + …
  have z := imo (a:=0) (b:=3.55) (f:=fun r=>(∑ a,(r^2/2*e a r^2+(W r+ll (yl a))*c a r^2))+∫ w,F r w ∂sg) (g:=fun r=>∫ w,r^2*gr f (r • w.1)+W r*f (r • w.1)^2 ∂sg) (by norm_num) (by
    --> ⊢ ∀ (r : ℝ), 0 < r → r < 3.55 → ∑ a, (r ^ 2 / 2 * e a r ^ 2 + (W r + ll (yl a)) * c a r ^ 2) + ∫ (w : ↑Sp), F r w ∂sg ≤ …
    intro r _ _
    --> r : ℝ;  a✝¹ : 0 < r;  a✝ : r < 3.55
    have k : ContDiff ℝ 1 fun x:Space=>f (r • x) := by fun_prop
    have a := angu k
    --> a : 6 * ∫ (w : ↑Sp), (f (r • ↑w) - ∑ a, (yc a fun x => f (r • x)) * ev (YP a) ↑w) ^ 2 ∂sg + 2 * ∑ a, ll (yl a) * (yc a fun x => f (r • x)) ^ 2 ≤ ∑ i, ∫ (w : ↑Sp), LL i (fun x => f (r • x)) ↑w ^ 2 ∂sg
    have cl := LLc k
    --> cl : ∀ (i : Fin 3), Continuous (LL i fun x => f (r • x))
    have b (w:Sp) : r^2*gr f (r • w.1)=r^2/2*fderiv ℝ f (r • w.1) w^2+(∑ i,LL i (fun x=>f (r • x)) w^2)/2 := by
      have u : w.1=w.1 0 • ee 0+w.1 1 • ee 1+w.1 2 • ee 2 := by ext i; /-> i : Fin 3  ⊢ (↑w).ofLp i = ((↑w).ofLp 0 • ee 0 + (↑w).ofLp 1 • ee 1 + (↑w).ofLp 2 • ee 2).ofLp i -/ fin_cases i <;> simp
      simp only [LL,gr,fderiv_comp_smul]; generalize fderiv ℝ f (r • w.1)=L
      --> L : Space →L[ℝ] ℝ
      --> ⊢ r ^ 2 * ∑ k, L (ee k) ^ 2 / 2 = r ^ 2 / 2 * L ↑w ^ 2 + (∑ x, (r • L) (JJ x ↑w) ^ 2) / 2
      rw [congrArg L u]; simp [JJ,Fin.sum_univ_three]
      --> ⊢ r ^ 2 * (L (ee 0) ^ 2 / 2 + L (ee 1) ^ 2 / 2 + L (ee 2) ^ 2 / 2) = r ^ 2 / 2 * ((↑w).ofLp 0 * L (ee 0) + (↑w).ofLp 1 * L (ee 1) + (↑w).ofLp 2 * L (ee 2)) ^ 2 + ((r * ((↑w).ofLp 0 * L (ee 1) - (↑w).ofLp 1 * L (ee 0))) ^ 2 + (r * ((↑w).ofLp 1 * L (ee 2) - (↑w).ofLp 2 * L (ee 1))) ^ 2 + (r * ((↑w).ofLp 2 * L (ee 0) - (↑w).ofLp 0 * L (ee 2))) ^ 2) / 2
      linear_combination -r^2/2*(L (ee 0)^2+L (ee 1)^2+L (ee 2)^2)*ssq w
    simp only [b,F]
    --> ⊢ … + ∫ (w : ↑Sp), r ^ 2 / 2 * ((fderiv ℝ f (r • ↑w)) ↑w - ∑ a, e a r * ev (YP a) ↑w) ^ 2 + (W r + ll 2) * (f (r • ↑w) - ∑ a, c a r * ev (YP a) ↑w) ^ 2 ∂sg ≤ ∫ (w : ↑Sp), r ^ 2 / 2 * (fderiv ℝ f (r • ↑w)) ↑w ^ 2 + (∑ i, LL i (fun x => f (r • x)) ↑w ^ 2) / 2 + W r * f (r • ↑w) ^ 2 ∂sg
    rw [integral_add (by sint) (by sint),integral_add (by sint) (by sint),integral_add (by sint) (by sint),integral_div,integral_finset_sum _ fun _ _=>by sint]
    --> ⊢ … + (∫ (a : ↑Sp), r ^ 2 / 2 * ((fderiv ℝ f (r • ↑a)) ↑a - ∑ a_1, e a_1 r * ev (YP a_1) ↑a) ^ 2 ∂sg + ∫ (a : ↑Sp), (W r + ll 2) * (f (r • ↑a) - ∑ a_1, c a_1 r * ev (YP a_1) ↑a) ^ 2 ∂sg) ≤ ∫ (a : ↑Sp), r ^ 2 / 2 * (fderiv ℝ f (r • ↑a)) ↑a ^ 2 ∂sg + (∑ i, ∫ (a : ↑Sp), LL i (fun x => f (r • x)) ↑a ^ 2 ∂sg) / 2 + ∫ (a : ↑Sp), W r * f (r • ↑a) ^ 2 ∂sg
    simp only [integral_const_mul,c,e]
    rw [pyt k.continuous] at a ⊢
    --> a : 6 * (∫ (w : ↑Sp), f (r • ↑w) ^ 2 ∂sg - ∑ a, (yc a fun x => f (r • x)) ^ 2) + … ≤ …  ⊢ (long)
    rw [pyt (f:=fun x=>fderiv ℝ f (r • x) x) (by fun_prop),show ll 2=3 by norm_num [ll]]
    --> ⊢ ∑ x, (r ^ 2 / 2 * (yc x fun x => (fderiv ℝ f (r • x)) x) ^ 2 + (W r + ll (yl x)) * (yc x fun x => f (r • x)) ^ 2) + (r ^ 2 / 2 * (∫ (w : ↑Sp), (fderiv ℝ f (r • ↑w)) ↑w ^ 2 ∂sg - ∑ a, (yc a fun x => (fderiv ℝ f (r • x)) x) ^ 2) + (W r + 3) * (∫ (w : ↑Sp), f (r • ↑w) ^ 2 ∂sg - ∑ a, (yc a fun x => f (r • x)) ^ 2)) ≤ r ^ 2 / 2 * ∫ (a : ↑Sp), (fderiv ℝ f (r • ↑a)) ↑a ^ 2 ∂sg + … + W r * ∫ (a : ↑Sp), f (r • ↑a) ^ 2 ∂sg
    simp only [Fin.sum_univ_four] at a ⊢; linarith only [a]) (Continuous.add (by fun_prop) (scont cF)) (scont (by unfold gr; /-> ⊢ Continuous (Function.uncurry fun r w => r ^ 2 * ∑ k, (fderiv ℝ f (r • ↑w)) (ee k) ^ 2 / 2 + W r * f (r • ↑w) ^ 2) -/ fun_prop))
  --> z : ∫ (r : ℝ) in 0..3.55, ∑ a, (r ^ 2 / 2 * e a r ^ 2 + (W r + ll (yl a)) * c a r ^ 2) + ∫ (w : ↑Sp), F r w ∂sg ≤ ∫ (r : ℝ) in 0..3.55, ∫ (w : ↑Sp), r ^ 2 * gr f (r • ↑w) + W r * f (r • ↑w) ^ 2 ∂sg
  rw [intervalIntegral.integral_add (by iint) ((scont cF).intervalIntegrable _ _)] at z
  --> z : (∫ (x : ℝ) in 0..3.55, ∑ a, (x ^ 2 / 2 * e a x ^ 2 + (W x + ll (yl a)) * c a x ^ 2)) + ∫ (x : ℝ) in 0..3.55, ∫ (w : ↑Sp), F x w ∂sg ≤ …
  linarith only [p,q,z]
def stp (c:ℕ→ℝ→ℝ) (r:ℝ) := ∑ i∈range 2500,(Set.Ioo (rr i) (rr (i+1))).indicator (c i) r
lemma stpc (H:Facts) (r) : (∀ c,stp c r=0) ∨ ∃ i,rr 0≤ r ∧ r<3.55 ∧ ∀ c,stp c r=c i r := by
  have m : Monotone rr := monotone_nat_of_le_succ fun i=>by
    --> i : ℕ  ⊢ rr i ≤ rr (i + 1)
    by_cases h:i<2500; /-> h : i < 2500 -/ exact (rrf H h).2.1.le
    --> h : ¬i < 2500
    rw [rr,rr,if_neg h,if_neg (by omega)]
  by_cases h:∃ i∈range 2500,r∈Set.Ioo (rr i) (rr (i+1))
  --> h : ∃ i ∈ range 2500, r ∈ Set.Ioo (rr i) (rr (i + 1))
  · obtain ⟨i,a,b⟩:=h
    --> i : ℕ;  a : i ∈ range 2500;  b : r ∈ Set.Ioo (rr i) (rr (i + 1))
    refine .inr ⟨i,(m i.zero_le).trans b.1.le,b.2.trans_le (rrf H (mem_range.1 a)).2.2,fun c=>?_⟩
    --> c : ℕ → ℝ → ℝ
    rw [stp,sum_eq_single_of_mem i a,Set.indicator_of_mem b]
    --> ⊢ ∀ b ∈ range 2500, b ≠ i → (Set.Ioo (rr b) (rr (b + 1))).indicator (c b) r = 0
    intro j _ n; refine Set.indicator_of_notMem (fun k=>?_) _
    --> j : ℕ;  a✝ : j ∈ range 2500;  n : j ≠ i;  k : r ∈ Set.Ioo (rr j) (rr (j + 1))  ⊢ False
    have := m.reflect_lt (b.1.trans k.2); have := m.reflect_lt (k.1.trans b.2); /-> this✝ : i < j + 1;  this : j < i + 1 -/ omega
  --> h : ¬∃ i ∈ range 2500, r ∈ Set.Ioo (rr i) (rr (i + 1))
  · exact .inl fun c=>sum_eq_zero fun i a=>Set.indicator_of_notMem (fun b=>h ⟨i,a,b⟩) _
lemma stpi (H:Facts) {c:ℕ→ℝ→ℝ} (h:∀ i,Continuous (c i)) : ∫ r in (0:ℝ)..3.55,stp c r=∑ i∈range 2500,∫ r in rr i..rr (i+1),c i r := by
  unfold stp
  --> ⊢ ∫ (r : ℝ) in 0..3.55, ∑ i ∈ range 2500, (Set.Ioo (rr i) (rr (i + 1))).indicator (c i) r = …
  rw [ioo (by norm_num),integral_finset_sum _ fun i _=>((h i).integrableOn_Icc.mono_set Set.Ioo_subset_Icc_self).indicator measurableSet_Ioo]
  --> ⊢ ∑ i ∈ range 2500, ∫ (a : ℝ) in Set.Ioo 0 3.55, … (c i) a ∂volume = …
  refine sum_congr rfl fun i a=>?_
  --> i : ℕ;  a : i ∈ range 2500
  --> ⊢ ∫ (a : ℝ) in Set.Ioo 0 3.55, (Set.Ioo (rr i) (rr (i + 1))).indicator (c i) a ∂volume = ∫ (r : ℝ) in rr i..rr (i + 1), c i r
  obtain ⟨a,b,c⟩:=rrf H (mem_range.1 a)
  --> h : ∀ (i : ℕ), Continuous (c✝ i);  a : 0 < rr i;  b : rr i < rr (i + 1);  c : rr (i + 1) ≤ 3.55
  --> ⊢ ∫ (a : ℝ) in Set.Ioo 0 3.55, … (c✝ i) a ∂volume = ∫ (r : ℝ) in rr i..rr (i + 1), c✝ i r
  rw [setIntegral_indicator measurableSet_Ioo,Set.inter_eq_right.2 (Set.Ioo_subset_Ioo a.le c),ioo b.le]
def PH (a:Fin 4) (k) (x:Space) := stp (fun i _=>ph (yl a) k i) ‖x‖/‖x‖*ev (YP a) (‖x‖⁻¹ • x)
lemma PH0 (H:Facts) (a k x) (h:x∉Bl 3.55) : PH a k x=0 := by
  obtain z|⟨i,_,b,_⟩:=stpc H ‖x‖
  --> z : ∀ (c : ℕ → ℝ → ℝ), stp c ‖x‖ = 0
  · simp [PH,z]
  --> i : ℕ;  left✝ : rr 0 ≤ ‖x‖;  b : ‖x‖ < 3.55;  right✝ : ∀ (c : ℕ → ℝ → ℝ), stp c ‖x‖ = c i ‖x‖
  · simp [b] at h
lemma PHb (H:Facts) (a k) : Bd (PH a k) := by
  refine .mul (Bd.comp (f:=fun r=>stp _ r/r) ?_ measurable_norm) ⟨(evc _).measurable.comp (by fun_prop),?_⟩
  --> ⊢ Bd fun r => stp (fun i x => ph (yl a) k i) r / r
  · refine ⟨(Finset.measurable_sum _ fun i _=>measurable_const.indicator measurableSet_Ioo).div measurable_id,∑ i∈range 2500,‖ph (yl a) k i‖/rr i,fun r=>?_⟩
    --> r : ℝ
    --> ⊢ ‖(fun r => stp (fun i x => ph (yl a) k i) r / r) r‖ ≤ ∑ i ∈ range 2500, ‖ph (yl a) k i‖ / rr i
    simp only [stp,sum_div]; refine norm_sum_le_of_le _ fun i h=>?_
    --> i : ℕ;  h : i ∈ range 2500
    --> ⊢ ‖(Set.Ioo (rr i) (rr (i + 1))).indicator (fun x => ph (yl a) k i) r / r‖ ≤ ‖ph (yl a) k i‖ / rr i
    have := (rrf H (mem_range.1 h)).1
    --> this : 0 < rr i
    unfold Set.indicator; split_ifs with b
    --> b : r ∈ Set.Ioo (rr i) (rr (i + 1))  ⊢ ‖(fun x => ph (yl a) k i) r / r‖ ≤ ‖ph (yl a) k i‖ / rr i
    · rw [norm_div]; gcongr; /-> ⊢ rr i ≤ ‖r‖ -/ exact b.1.le.trans (le_abs_self _)
    --> b : r ∉ Set.Ioo (rr i) (rr (i + 1))  ⊢ ‖0 / r‖ ≤ ‖ph (yl a) k i‖ / rr i
    · simp; /-> ⊢ 0 ≤ |ph (yl a) k i| / rr i -/ positivity
  --> ⊢ ∃ C, ∀ (x : Space), ‖(fun x => ev (YP a) (‖x‖⁻¹ • x)) x‖ ≤ C
  · obtain ⟨C,c⟩ := (isCompact_closedBall (0:Space) 1).exists_bound_of_continuousOn (evc (YP a)).continuousOn
    --> C : ℝ;  c : ∀ x ∈ Metric.closedBall 0 1, ‖ev (YP a) x‖ ≤ C
    exact ⟨C,fun x=>c _ (by simp [norm_smul,inv_mul_le_one])⟩
lemma PHi (H:Facts) (a k) : Integrable fun x=>PH a k x^2 := by
  simp only [sq]; /-> ⊢ Integrable (fun x => PH a k x * PH a k x) volume -/ exact IntegrableOn.integrable_of_forall_notMem_eq_zero (((PHb H a k).mul (PHb H a k)).int (μ:=nu 3.55)) fun x h=>by simp [PH0 H a k x h]
lemma PHn (H:Facts) (a k) : ∫ x,PH a k x^2=pn (yl a) k := by
  rw [← setIntegral_eq_integral_of_forall_compl_eq_zero (s:=Bl 3.55) fun x h=>by simp [PH0 H a k x h],polar (by norm_num) (PHi H a k).integrableOn (stp fun i _=>ph (yl a) k i^2),stpi H (by fun_prop)]
  --> ⊢ ∑ i ∈ range 2500, ∫ (r : ℝ) in rr i..rr (i + 1), ph (yl a) k i ^ 2 = pn (yl a) k
  · exact sum_congr rfl fun i _=>by simp [hh,mul_comm]
  --> ⊢ ∀ (r : ℝ), 0 < r → r < 3.55 → r ^ 2 * ∫ (w : ↑Sp), PH a k (r • ↑w) ^ 2 ∂sg = stp (fun i x => ph (yl a) k i ^ 2) r
  intro r p _
  --> r : ℝ;  p : 0 < r;  a✝ : r < 3.55
  simp only [PH,spr _ p.le,inv_smul_smul₀ p.ne',mul_pow,integral_const_mul]; simp only [sq,Yo,if_true]
  --> ⊢ r * r * (stp (fun i x => ph (yl a) k i) r / r * (stp (fun i x => ph (yl a) k i) r / r) * 1) = stp (fun i x => ph (yl a) k i * ph (yl a) k i) r
  obtain z|⟨i,_,_,z⟩:=stpc H r <;> simp [z]; /-> i : ℕ;  left✝¹ : rr 0 ≤ r;  z : ∀ (c : ℕ → ℝ → ℝ), stp c r = c i r  ⊢ r * r * (ph (yl a) k i / r * (ph (yl a) k i / r)) = ph (yl a) k i * ph (yl a) k i -/ field_simp
lemma PHf (H:Facts) (a k) {f:Space→ℝ} (c:Continuous f) : ∫ x,PH a k x*f x=fn (yl a) k (fun r=>yc a fun x=>f (r • x)) := by
  have cc : Continuous fun r:ℝ=>yc a fun x=>f (r • x) := scont (by fun_prop)
  simp only [mul_comm (PH _ _ _)]
  --> ⊢ ∫ (x : Space), f x * PH a k x = fn (yl a) k fun r => yc a fun x => f (r • x)
  rw [← setIntegral_eq_integral_of_forall_compl_eq_zero (s:=Bl 3.55) fun x h=>by simp [PH0 H a k x h],polar (by norm_num) ((PHb H a k).im (bi c)) (stp fun i r=>ph (yl a) k i*(r*yc a fun x=>f (r • x))),stpi H (by exact fun i=>(continuous_id.mul cc).const_mul _)]
  --> ⊢ ∑ i ∈ range 2500, ∫ (r : ℝ) in rr i..rr (i + 1), ph (yl a) k i * (r * yc a fun x => f (r • x)) = …
  · simp only [fn,intervalIntegral.integral_const_mul]
  --> ⊢ ∀ (r : ℝ), 0 < r → r < 3.55 → r ^ 2 * ∫ (w : ↑Sp), f (r • ↑w) * PH a k (r • ↑w) ∂sg = stp (fun i r => ph (yl a) k i * (r * yc a fun x => f (r • x))) r
  intro r p _
  --> r : ℝ;  p : 0 < r;  a✝ : r < 3.55
  simp only [PH,spr _ p.le,inv_smul_smul₀ p.ne',mul_left_comm (f _),integral_const_mul,yc]
  --> ⊢ r ^ 2 * (stp (fun i x => ph (yl a) k i) r / r * ∫ (a_1 : ↑Sp), f (r • ↑a_1) * ev (YP a) ↑a_1 ∂sg) = stp (fun i r => ph (yl a) k i * (r * ∫ (w : ↑Sp), f (r • ↑w) * ev (YP a) ↑w ∂sg)) r
  obtain z|⟨i,_,_,z⟩:=stpc H r <;> simp [z]; /-> i : ℕ;  left✝¹ : rr 0 ≤ r;  z : ∀ (c : ℕ → ℝ → ℝ), stp c r = c i r  ⊢ r ^ 2 * (ph (yl a) k i / r * …) = … -/ field_simp
def NP (A:ℕ) : Space := !₂[px A,py A,pz A]
lemma NPd (A B) : ‖NP A-NP B‖=√(dd A B) := by rw [← sqrt_sq (norm_nonneg _),nsq]; /-> ⊢ √((NP A - NP B).ofLp 0 ^ 2 + (NP A - NP B).ofLp 1 ^ 2 + (NP A - NP B).ofLp 2 ^ 2) = √(dd A B) -/ simp [NP,dd]
lemma NPs {A B} (a:A<13) (b:B<13) (h:A≠B) : 7.1≤‖NP A-NP B‖ := by
  rw [NPd]; apply le_sqrt_of_sq_le
  --> ⊢ 7.1 ^ 2 ≤ dd A B
  interval_cases A <;> interval_cases B <;> first | exact absurd rfl h | norm_num [dd,px,py,pz]
lemma NPt {A B} (a:A<13) (b:B<13) (h:A≠B) (x) : 7.1≤‖x-NP A‖+‖x-NP B‖ := (NPs a b h).trans (by rw [norm_sub_rev x]; /-> ⊢ ‖NP A - NP B‖ ≤ ‖NP A - x‖ + ‖x - NP B‖ -/ exact norm_sub_le_norm_sub_add_norm_sub _ _ _)
lemma nucl : nuclei=(List.range 13).map fun A=>(18,NP A) := by norm_num [nuclei,List.range_succ,NP,px,py,pz]
def VN (x:Space) := ∑ A∈range 13,18*(1/‖x-NP A‖)
lemma VNi (R) : Integrable VN (nu R) := integrable_finset_sum _ fun _ _=>(sing1 _ _).const_mul _
lemma half {n} (g:Fin n→Fin n→ℝ) (s:∀ i j,g i j=g j i) (z:∀ i,g i i=0) : ∑ i,∑ j,g i j=2*∑ i,∑ j,if j< i then g i j else 0 := by
  rw [two_mul]; nth_rw 3 [sum_comm]; simp only [← sum_add_distrib]
  --> ⊢ ∑ i, ∑ j, g i j = ∑ x, ∑ x_1, ((if x_1 < x then g x x_1 else 0) + if x < x_1 then g x_1 x else 0)
  refine sum_congr rfl fun i _=>sum_congr rfl fun j _=>?_
  --> i : Fin n;  x✝¹ : i ∈ univ;  j : Fin n;  x✝ : j ∈ univ
  --> ⊢ g i j = (if j < i then g i j else 0) + if i < j then g j i else 0
  rcases lt_trichotomy i j with h|h|h
  --> h : i < j
  · simp [h,h.not_gt,s i j]
  --> h : i = j
  · simp [h,z]
  --> h : j < i
  · simp [h,h.not_gt]
lemma pote (n u x) : (molecule n u nuclei).potential x=(∑ i,∑ j,1/‖x i-x j‖)/2-∑ i,VN (x i)+NR := by
  have a : nuclearRepulsion nuclei=NR := by
    rw [nucl]; norm_num [List.range_succ,nuclearRepulsion,NPd,NR,sum_range_succ]; ring
  simp only [molecule,a,coulomb,sum_sub_distrib]; congr 2
  --> ⊢ ∑ x_1, ∑ j < x_1, 1 / ‖x x_1 - x j‖ = (∑ i, ∑ j, 1 / ‖x i - x j‖) / 2
  · rw [half (fun i j=>1/‖x i-x j‖) (fun _ _=>by rw [norm_sub_rev]) (by simp)]; /-> ⊢ ∑ x_1, ∑ j < x_1, 1 / ‖x x_1 - x j‖ = (2 * ∑ i, ∑ j, if j < i then 1 / ‖x i - x j‖ else 0) / 2 -/ simp [← sum_filter,filter_gt_eq_Iio]
  --> ⊢ ∑ x_1, (List.map (fun n => n.1 / ‖x x_1 - n.2‖) nuclei).sum = ∑ i, VN (x i)
  · refine sum_congr rfl fun i _=>?_
    --> i : Fin n;  x✝ : i ∈ univ  ⊢ (List.map (fun n => n.1 / ‖x i - n.2‖) nuclei).sum = VN (x i)
    rw [nucl]; simp [List.range_succ,VN,sum_range_succ]; ring
lemma shb (c:Space) (R) (g:Space→ℝ) : ∫ x in Metric.ball c R,g x=∫ x in Bl R,g (x+c) := by
  simpa using ((measurePreserving_add_right volume c).setIntegral_preimage_emb (measurableEmbedding_addRight c) g (Metric.ball c R)).symm
lemma gsp (a r) : 0<gs a r := exp_pos _
@[fun_prop] lemma gsc (a) : Continuous (gs a) := by unfold gs; fun_prop
lemma gsm {a r s:ℝ} (h:0≤a) (k:r^2≤ s^2) : gs a s≤gs a r := exp_le_exp.2 (by nlinarith)
lemma gsd (a r) : HasDerivAt (gs a) (-2*a*r*gs a r) r := (((hasDerivAt_pow 2 r).const_mul (-a)).exp).congr_deriv (by simp [gs]; ring)
lemma gvp {a} (h:0<a) : 0<gv a := by unfold gv; positivity
lemma gg {a b} (p:0<a) (q:0<b) (x y:Space) : ∫ z,gs a ‖x-z‖*gs b ‖y-z‖=gv (a+b)*gs (a*b/(a+b)) ‖x-y‖ := by
  have e (z) : gs a ‖x-z‖*gs b ‖y-z‖=gs (a+b) ‖z-(a+b)⁻¹ • (a • x+b • y)‖*gs (a*b/(a+b)) ‖x-y‖ := by
    simp only [gs,← exp_add,nsq]; congr 1; simp; field_simp; ring
  simp only [e,integral_mul_const]; congr 1
  --> ⊢ ∫ (a_1 : Space), gs (a + b) ‖a_1 - (a + b)⁻¹ • (a • x + b • y)‖ = gv (a + b)
  rw [integral_sub_right_eq_self (fun z:Space=>gs (a+b) ‖z‖)]; unfold gs
  --> ⊢ ∫ (x : Space), rexp (-(a + b) * ‖x‖ ^ 2) ∂volume = gv (a + b)
  rw [GaussianFourier.integral_rexp_neg_mul_sq_norm (add_pos p q),gv,sqrt_eq_rpow,← rpow_natCast,← rpow_mul (by positivity)]; /-> ⊢ (π / (a + b)) ^ (↑(Module.finrank ℝ Space) / 2) = (π / (a + b)) ^ (1 / 2 * ↑3) -/ norm_num
lemma ggi {a b} (p:0<a) (q:0<b) (x y:Space) : Integrable fun z=>gs a ‖x-z‖*gs b ‖y-z‖ := .of_integral_ne_zero (by rw [gg p q]; /-> ⊢ gv (a + b) * gs (a * b / (a + b)) ‖x - y‖ ≠ 0 -/ exact (mul_pos (gvp (add_pos p q)) (gsp _ _)).ne')
lemma ftc {f:ℝ→ℝ} (h:Continuous f) (r) : HasDerivAt (fun r=>∫ t in 0..r,f t) (f r) r := (h.integral_hasStrictDerivAt 0 r).hasDerivAt
lemma ballk {k:ℝ→ℝ} (c:Continuous k) (e:∀ d,k (-d)=k d) {x:Space} (p:0<‖x‖) {R} (q:0≤R) : ∫ z in Bl R,k ‖x-z‖=π/‖x‖*∫ d in ‖x‖-R..‖x‖+R,d*k d*(R^2-(d-‖x‖)^2) := by
  let K (r) := ∫ t in 0..r,t*k t
  have dK (r) : HasDerivAt K (r*k r) r := ftc (f:=fun t=>t*k t) (by fun_prop) r
  have cK : Continuous K := continuous_iff_continuousAt.2 fun r=>(dK r).continuousAt
  have ev (r) : K |r|=K r := by
    rcases abs_choice r with h|h <;> rw [h]
    --> h : |r| = -r  ⊢ K (-r) = K r
    have := intervalIntegral.integral_comp_neg (a:=r) (b:=0) fun t=>t*k t
    --> this : ∫ (x : ℝ) in r..0, -x * k (-x) = ∫ (x : ℝ) in -0..-r, x * k x
    simp [e] at this; simp only [K,← this]; /-> this : -∫ (x : ℝ) in r..0, x * k x = ∫ (x : ℝ) in 0..-r, x * k x  ⊢ -∫ (x : ℝ) in r..0, x * k x = ∫ (t : ℝ) in 0..r, t * k t -/ exact (intervalIntegral.integral_symm _ _).symm
  clear_value K
  rw [polar q (by bint) (fun s=>π/‖x‖*(2*s*(K (‖x‖+s)-K (‖x‖-s)))) (by
    --> ⊢ ∀ (r : ℝ), 0 < r → r < R → r ^ 2 * ∫ (w : ↑Sp), k ‖x - r • ↑w‖ ∂sg = π / ‖x‖ * (2 * r * (K (‖x‖ + r) - K (‖x‖ - r)))
    intro s a _; rw [arch x p a k c.continuousOn,intervalIntegral.integral_eq_sub_of_hasDerivAt (fun t _=>dK t) (by iint),ev]; field_simp),intervalIntegral.integral_const_mul]
  --> ⊢ π / ‖x‖ * ∫ (x_1 : ℝ) in 0..R, 2 * x_1 * (K (‖x‖ + x_1) - K (‖x‖ - x_1)) = …
  congr 1; generalize ‖x‖=r
  --> r : ℝ
  --> ⊢ ∫ (x : ℝ) in 0..R, 2 * x * (K (r + x) - K (r - x)) = ∫ (d : ℝ) in r - R..r + R, d * k d * (R ^ 2 - (d - r) ^ 2)
  obtain ⟨L,dL⟩ : ∃ L:ℝ→ℝ,∀ t,HasDerivAt L (t*k t*(t-r)^2) t := ⟨_,ftc (by fun_prop)⟩
  rw [intervalIntegral.integral_eq_sub_of_hasDerivAt (f:=fun s=>s^2*(K (r+s)-K (r-s))-(L (r+s)-L (r-s))) (fun s _=>(((hasDerivAt_pow 2 s).mul (((dK _).comp_const_add r s).sub ((dK _).comp_const_sub r s))).sub (((dL _).comp_const_add r s).sub ((dL _).comp_const_sub r s))).congr_deriv (by simp; ring)) (by iint),
    intervalIntegral.integral_eq_sub_of_hasDerivAt (f:=fun s=>R^2*K s-L s) (fun s _=>(((dK s).const_mul _).sub (dL s)).congr_deriv (by ring)) (by iint)]
  --> ⊢ R ^ 2 * (K (r + R) - K (r - R)) - (L (r + R) - L (r - R)) - (0 ^ 2 * (K (r + 0) - K (r - 0)) - (L (r + 0) - L (r - 0))) = R ^ 2 * K (r + R) - L (r + R) - (R ^ 2 * K (r - R) - L (r - R))
  simp; /-> ⊢ R ^ 2 * (K (r + R) - K (r - R)) - (L (r + R) - L (r - R)) = R ^ 2 * K (r + R) - L (r + R) - (R ^ 2 * K (r - R) - L (r - R)) -/ ring
lemma BIe {a e R} (pa:0<a) (pe:0≤e) {x:Space} (p:0<‖x‖) (q:0≤R) : ∫ z in Bl R,min (gs a ‖x-z‖) (gs a e)=BI a e ‖x‖ R := by
  rw [ballk (k:=fun d=>min (gs a d) (gs a e)) (by fun_prop) (by simp [gs]) p q,BI]; congr 1; generalize ‖x‖=r
  --> r : ℝ
  --> ⊢ ∫ (d : ℝ) in r - R..r + R, d * min (gs a d) (gs a e) * (R ^ 2 - (d - r) ^ 2) = PF a e r R (r + R) - PF a e r R (r - R)
  have d1 (d) : HasDerivAt (PP a r R) (d*gs a d*(R^2-(d-r)^2)) d := by
    have E : HasDerivAt (fun d=>erf (√a*d)) _ d := ((ftc (f:=fun t=>exp (-t^2)) (by fun_prop) _).const_mul (2/√π)).comp d ((hasDerivAt_id' d).const_mul √a)
    --> E : HasDerivAt (fun d => erf (√a * d)) (2 / √π * rexp (-(√a * d) ^ 2) * (√a * 1)) d
    refine ((((gsd a d).mul (((((hasDerivAt_id' d).sub_const r).pow 2).sub_const _).add_const _)).div_const _).add (E.const_mul _)).congr_deriv ?_
    --> ⊢ (-2 * a * d * gs a d * (((fun x => x - r) ^ 2) d - R ^ 2 + 1 / a) + gs a d * (↑2 * (d - r) ^ (2 - 1) * 1)) / (2 * a) + r * √π / √a / (2 * a) * (2 / √π * rexp (-(√a * d) ^ 2) * (√a * 1)) = d * gs a d * (R ^ 2 - (d - r) ^ 2)
    simp [gs,mul_pow,sq_sqrt pa.le]; field_simp; /-> ⊢ -(d * (a * ((d - r) ^ 2 - R ^ 2) + 1)) + (d - r) + r = a * d * (R ^ 2 - (d - r) ^ 2) -/ ring
  have d2 (d) : HasDerivAt (fun d=>gs a e*PQ r R d) (d*gs a e*(R^2-(d-r)^2)) d :=
    ((((((hasDerivAt_pow 2 d).const_mul _).div_const 2).add (((hasDerivAt_pow 3 d).const_mul _).div_const 3)).sub ((hasDerivAt_pow 4 d).div_const 4)).const_mul _).congr_deriv (by norm_num; /-> d : ℝ  ⊢ gs a e * ((R ^ 2 - r ^ 2) * (2 * d) / 2 + 2 * r * (3 * d ^ 2) / 3 - d ^ 3) = d * gs a e * (R ^ 2 - (d - r) ^ 2) -/ ring)
  have k (d) : ∫ d in 0..d,d*min (gs a d) (gs a e)*(R^2-(d-r)^2)=PF a e r R d := by
    rw [← intervalIntegral.integral_add_adjacent_intervals (b:=max (-e) (min d e)) (by iint) (by iint),PF,add_comm]; congr 1
    --> ⊢ ∫ (x : ℝ) in max (-e) (min d e)..d, x * min (gs a x) (gs a e) * (R ^ 2 - (x - r) ^ 2) = PP a r R d - PP a r R (max (-e) (min d e))
    · by_cases h:max (-e) (min d e)=d; /-> h : max (-e) (min d e) = d -/ simp [h]
      --> h : ¬max (-e) (min d e) = d
      refine intervalIntegral.integral_eq_sub_of_hasDerivAt (fun t ht=>?_) (by iint)
      --> t : ℝ;  ht : t ∈ Set.uIcc (max (-e) (min d e)) d
      --> ⊢ HasDerivAt (PP a r R) (t * min (gs a t) (gs a e) * (R ^ 2 - (t - r) ^ 2)) t
      have : e≤t∨t≤ -e := by rw [Set.mem_uIcc] at ht; clear d1 d2; /-> ht : max (-e) (min d e) ≤ t ∧ t ≤ d ∨ d ≤ t ∧ t ≤ max (-e) (min d e) -/ grind
      rw [min_eq_left (gsm pa.le (by rcases this with h|h <;> nlinarith))]; /-> ⊢ HasDerivAt (PP a r R) (t * gs a t * (R ^ 2 - (t - r) ^ 2)) t -/ exact d1 t
    --> ⊢ ∫ (x : ℝ) in 0..max (-e) (min d e), x * min (gs a x) (gs a e) * (R ^ 2 - (x - r) ^ 2) = gs a e * PQ r R (max (-e) (min d e))
    · rw [intervalIntegral.integral_eq_sub_of_hasDerivAt (f:=fun d=>gs a e*PQ r R d) (fun t ht=>by
        --> t : ℝ;  ht : t ∈ Set.uIcc 0 (max (-e) (min d e))
        --> ⊢ HasDerivAt (fun d => gs a e * PQ r R d) (t * min (gs a t) (gs a e) * (R ^ 2 - (t - r) ^ 2)) t
        have : -e≤t∧t≤e := by rw [Set.mem_uIcc] at ht; clear d1 d2; /-> ht : 0 ≤ t ∧ t ≤ max (-e) (min d e) ∨ max (-e) (min d e) ≤ t ∧ t ≤ 0 -/ grind
        rw [min_eq_right (gsm pa.le (sq_le_sq' this.1 this.2))]; exact d2 t) (by iint)]; /-> ⊢ gs a e * PQ r R (max (-e) (min d e)) - gs a e * PQ r R 0 = gs a e * PQ r R (max (-e) (min d e)) -/ simp [PQ]
  rw [← k,← k,intervalIntegral.integral_interval_sub_left (by iint) (by iint)]
def hc (c g:ℝ) := 2*c*min g c-min g c^2
@[fun_prop] lemma hcc (c) : Continuous (hc c) := by unfold hc; /-> ⊢ Continuous fun g => 2 * c * min g c - min g c ^ 2 -/ fun_prop
lemma hcb {c g} (a:0≤c) (b:0≤g) : 0≤hc c g ∧ hc c g≤c^2 := by
  have := le_min b a; have := min_le_right g c; unfold hc; /-> this✝ : 0 ≤ min g c;  this : min g c ≤ c  ⊢ 0 ≤ 2 * c * min g c - min g c ^ 2 ∧ 2 * c * min g c - min g c ^ 2 ≤ c ^ 2 -/ constructor <;> nlinarith
lemma BHe {a c R} (pa:0<a) (pc:0<c) {x:Space} (p:0<‖x‖) (q:0≤R) : ∫ z in Bl R,hc c (gs a ‖x-z‖)=BH a c ‖x‖ R := by
  have pe : 0≤ed a c := by unfold ed; /-> ⊢ 0 ≤ if c < 1 then √(-log c / a) else 0 -/ split_ifs <;> positivity
  rw [BH,← BIe pa pe p q,← BIe (by positivity) pe p q,← integral_const_mul,← integral_sub (by bint) (by bint)]
  --> ⊢ … = ∫ (a_1 : Space) in Bl R, 2 * c * min (gs a ‖x - a_1‖) (gs a (ed a c)) - min (gs (2 * a) ‖x - a_1‖) (gs (2 * a) (ed a c))
  congr 1; ext z; generalize ‖x-z‖=d
  --> z : Space;  d : ℝ
  --> ⊢ hc c (gs a d) = 2 * c * min (gs a d) (gs a (ed a c)) - min (gs (2 * a) d) (gs (2 * a) (ed a c))
  have e : min (gs a d) c=min (gs a d) (gs a (ed a c)) := by
    unfold ed; split_ifs with h
    --> h : c < 1  ⊢ min (gs a d) c = min (gs a d) (gs a √(-log c / a))
    · congr 1; /-> ⊢ c = gs a √(-log c / a) -/ rw [gs,sq_sqrt (div_nonneg (by linarith [log_neg pc h]) pa.le),show -a*(-log c/a)=log c by field_simp,exp_log pc]
    --> h : ¬c < 1  ⊢ min (gs a d) c = min (gs a d) (gs a 0)
    · have := gsm (r:=0) (s:=d) pa.le (by nlinarith)
      --> this : gs a d ≤ gs a 0
      rw [min_eq_left this,min_eq_left (this.trans (by simpa [gs] using h))]
  have s (d) : gs (2*a) d=gs a d^2 := by simp only [gs,← exp_nat_mul]; congr 1; push_cast; /-> ⊢ -(2 * a) * d ^ 2 = 2 * (-a * d ^ 2) -/ ring
  rw [hc,e,s,s]; congr 1
  --> ⊢ min (gs a d) (gs a (ed a c)) ^ 2 = min (gs a d ^ 2) (gs a (ed a c) ^ 2)
  rcases le_total (gs a d) (gs a (ed a c)) with h|h <;> simp [h,pow_le_pow_left₀ (gsp _ _).le h 2]
lemma gsc2 {a l u t D:ℝ} (pa:0<a) (lu:l≤u) (t0:0≤t) (t1:t≤1) (D0:0≤D) (w:Sp) (z:Space) (h:∀ r,l≤ r→D≤‖r • w.1-z‖) :
    (1-t)*gs a ‖l • w.1-z‖+t*gs a ‖u • w.1-z‖≤gs a ‖((1-t)*l+t*u) • w.1-z‖+(u-l)^2/8*cur a D := by
  have e (r:ℝ) : ‖r • w.1-z‖^2=(r-⟪w.1,z⟫)^2+(‖z‖^2-⟪w.1,z⟫^2) := by rw [norm_sub_sq_real]; simp [norm_smul,real_inner_smul_left]; /-> ⊢ r ^ 2 - 2 * (r * ⟪↑w, z⟫) + ‖z‖ ^ 2 = (r - ⟪↑w, z⟫) ^ 2 + (‖z‖ ^ 2 - ⟪↑w, z⟫ ^ 2) -/ ring
  have q0 : 0≤‖z‖^2-⟪w.1,z⟫^2 := by have := e ⟪w.1,z⟫; /-> this : ‖⟪↑w, z⟫ • ↑w - z‖ ^ 2 = (⟪↑w, z⟫ - ⟪↑w, z⟫) ^ 2 + (‖z‖ ^ 2 - ⟪↑w, z⟫ ^ 2) -/ nlinarith only [this,sq_nonneg ‖⟪w.1,z⟫ • w.1-z‖]
  generalize ‖z‖^2-⟪w.1,z⟫^2=q at *; generalize ⟪w.1,z⟫=p at *
  --> q : ℝ;  q0 : 0 ≤ q;  p : ℝ;  e : ∀ (r : ℝ), ‖r • ↑w - z‖ ^ 2 = (r - p) ^ 2 + q
  let g (r) := exp (-a*((r-p)^2+q))
  have d (r) : HasDerivAt g (-2*a*(r-p)*g r) r := (((((hasDerivAt_id' r).sub_const p).pow 2).add_const q).const_mul (-a)).exp.congr_deriv (by simp [g]; /-> r : ℝ  ⊢ rexp (-(a * ((r - p) ^ 2 + q))) * (a * (2 * (r - p))) = 2 * a * (r - p) * rexp (-(a * ((r - p) ^ 2 + q))) -/ ring)
  have c := convexOn_of_hasDerivWithinAt2_nonneg (convex_Ici l) (f:=fun r=>cur a D/2*r^2-g r) (f':=fun r=>cur a D*r+2*a*(r-p)*g r) (f'':=fun r=>cur a D-a*((4*a*(r-p)^2-2)*g r)) (by fun_prop)
    (fun r _=>((((hasDerivAt_pow 2 r).const_mul _).sub (d r)).congr_deriv (by norm_num; ring)).hasDerivWithinAt)
    (fun r _=>((((hasDerivAt_id' r).const_mul _).add ((((hasDerivAt_id' r).sub_const p).const_mul _).mul (d r))).congr_deriv (by ring)).hasDerivWithinAt) (by
      --> ⊢ ∀ x ∈ interior (Set.Ici l), 0 ≤ cur a D - a * ((4 * a * (x - p) ^ 2 - 2) * g x)
      intro r hr
      --> r : ℝ;  hr : r ∈ interior (Set.Ici l)  ⊢ 0 ≤ cur a D - a * ((4 * a * (r - p) ^ 2 - 2) * g r)
      have m := gsm (half_pos pa).le (pow_le_pow_left₀ D0 (h r (interior_subset hr)) 2)
      --> m : gs (a / 2) ‖r • ↑w - z‖ ≤ gs (a / 2) D
      have k := quadratic_le_exp_of_nonneg (show 0≤a*((r-p)^2+q)/2 by positivity)
      --> k : 1 + a * ((r - p) ^ 2 + q) / 2 + (a * ((r - p) ^ 2 + q) / 2) ^ 2 / 2 ≤ rexp (a * ((r - p) ^ 2 + q) / 2)
      have k : 4*a*(r-p)^2-2≤3*exp (a*((r-p)^2+q)/2) := by linarith only [k,mul_nonneg pa.le q0,sq_nonneg (a*((r-p)^2+q)-10/3)]
      have k := mul_le_mul_of_nonneg_right k (show 0≤g r from (exp_pos _).le)
      --> k : (4 * a * (r - p) ^ 2 - 2) * g r ≤ 3 * rexp (a * ((r - p) ^ 2 + q) / 2) * g r
      rw [show gs (a/2) ‖r • w.1-z‖=exp (a*((r-p)^2+q)/2)*g r by simp only [gs,e,g,← exp_add]; congr 1; ring] at m
      --> m : rexp (a * ((r - p) ^ 2 + q) / 2) * g r ≤ gs (a / 2) D
      unfold cur; /-> ⊢ 0 ≤ 3 * a * gs (a / 2) D - a * ((4 * a * (r - p) ^ 2 - 2) * g r) -/ linarith only [mul_le_mul_of_nonneg_left k pa.le,mul_le_mul_of_nonneg_left m pa.le])
  --> c : ConvexOn ℝ (Set.Ici l) fun r => cur a D / 2 * r ^ 2 - g r
  have k := c.2 (le_refl l) lu (sub_nonneg.2 t1) t0 (by ring)
  --> k : (fun r => cur a D / 2 * r ^ 2 - g r) ((1 - t) • l + t • u) ≤ (1 - t) • (fun r => cur a D / 2 * r ^ 2 - g r) l + t • (fun r => cur a D / 2 * r ^ 2 - g r) u
  have : 0≤cur a D*(u-l)^2*(t-1/2)^2 := by unfold cur gs; /-> ⊢ 0 ≤ 3 * a * rexp (-(a / 2) * D ^ 2) * (u - l) ^ 2 * (t - 1 / 2) ^ 2 -/ positivity
  simp only [gs,e]; simp only [g,smul_eq_mul] at k; /-> k : cur a D / 2 * ((1 - t) * l + t * u) ^ 2 - rexp (-a * (((1 - t) * l + t * u - p) ^ 2 + q)) ≤ (1 - t) * (cur a D / 2 * l ^ 2 - rexp (-a * ((l - p) ^ 2 + q))) + t * (cur a D / 2 * u ^ 2 - rexp (-a * ((u - p) ^ 2 + q)))  ⊢ (1 - t) * rexp (-a * ((l - p) ^ 2 + q)) + t * rexp (-a * ((u - p) ^ 2 + q)) ≤ rexp (-a * (((1 - t) * l + t * u - p) ^ 2 + q)) + (u - l) ^ 2 / 8 * cur a D -/ linarith only [k,this]
lemma hcs {c x y z t e:ℝ} (c0:0≤c) (z0:0≤z) (e0:0≤e) (t0:0≤t) (t1:t≤1) (h:(1-t)*x+t*y≤z+e) : (1-t)*hc c x+t*hc c y≤hc c z+2*c*e := by
  have k (x) : hc c x≤hc c z+2*(c-min z c)*(x-z) := by
    simp only [hc,min_def]; /-> ⊢ (2 * c * if x ≤ c then x else c) - (if x ≤ c then x else c) ^ 2 ≤ (2 * c * if z ≤ c then z else c) - (if z ≤ c then z else c) ^ 2 + 2 * (c - if z ≤ c then z else c) * (x - z) -/ split_ifs <;> nlinarith [sq_nonneg (x-z),sq_nonneg (c-z),sq_nonneg (c-x)]
  linarith [mul_le_mul_of_nonneg_left (k x) (sub_nonneg.2 t1),mul_le_mul_of_nonneg_left (k y) t0,mul_le_mul_of_nonneg_left h (sub_nonneg.2 (min_le_right z c)),mul_nonneg (le_min z0 c0) e0]
lemma US2e (i) : US2 i=US (rr i) := by
  have k (a b c r s d) : PF2 a (ed b c) r s d (erf (√a*d)) (erf (√a*(-ed b c))) (erf (√a*ed b c))=PF a (ed b c) r s d := by
    have p : 0≤ed b c := by unfold ed; /-> ⊢ 0 ≤ if c < 1 then √(-log c / b) else 0 -/ split_ifs <;> positivity
    unfold PF2 PF; split_ifs with u v
    --> u : d < -ed b c
    --> ⊢ PP2 a r s d (erf (√a * d)) - PP2 a r s (-ed b c) (erf (√a * -ed b c)) + gs a (ed b c) * PQ r s (-ed b c) = PP a r s d - PP a r s (max (-ed b c) (min d (ed b c))) + gs a (ed b c) * PQ r s (max (-ed b c) (min d (ed b c)))
    · rw [min_eq_left (by linarith),max_eq_left u.le]; /-> ⊢ … = PP a r s d - PP a r s (-ed b c) + gs a (ed b c) * PQ r s (-ed b c) -/ rfl
    --> u : ¬d < -ed b c;  v : d < ed b c
    --> ⊢ gs a (ed b c) * PQ r s d = PP a r s d - PP a r s (max (-ed b c) (min d (ed b c))) + gs a (ed b c) * PQ r s (max (-ed b c) (min d (ed b c)))
    · rw [min_eq_left v.le,max_eq_right (not_lt.1 u)]; /-> ⊢ gs a (ed b c) * PQ r s d = PP a r s d - PP a r s d + gs a (ed b c) * PQ r s d -/ simp
    --> u : ¬d < -ed b c;  v : ¬d < ed b c
    --> ⊢ PP2 a r s d (erf (√a * d)) - PP2 a r s (ed b c) (erf (√a * ed b c)) + gs a (ed b c) * PQ r s (ed b c) = PP a r s d - PP a r s (max (-ed b c) (min d (ed b c))) + gs a (ed b c) * PQ r s (max (-ed b c) (min d (ed b c)))
    · rw [min_eq_right (not_lt.1 v),max_eq_right (by linarith)]; /-> ⊢ … = PP a r s d - PP a r s (ed b c) + gs a (ed b c) * PQ r s (ed b c) -/ rfl
  simp only [US2,US,BH,BI,BI2,E0,E1,E2,E3,E4,k]
  simp only [aa,if_true,one_ne_zero,if_false]
def Sh (c:Space) (k j) := Metric.ball c (sz k (j+1))\Metric.ball c (sz k j)
lemma Shm (c k j) : MeasurableSet (Sh c k j) := measurableSet_ball.diff measurableSet_ball
lemma Shi {c k j} {f:Space→ℝ} (h:Continuous f) : IntegrableOn f (Sh c k j) := (bi h).mono_set Set.diff_subset
macro "shint" : tactic => `(tactic| exact Shi (by fun_prop))
lemma She (H:Facts) {k j} (a:k<11) (b:j<120) (c) {f:Space→ℝ} (h:Continuous f) : ∫ z in Sh c k j,f z=(∫ z in Bl (sz k (j+1)),f (z+c))-∫ z in Bl (sz k j),f (z+c) := by
  rw [Sh,setIntegral_diff measurableSet_ball (bi h) (Metric.ball_subset_ball (H.2.2.1 k a j b).2.2.1),shb c,shb c]
lemma Shv (H:Facts) {k j} (a:k<11) (b:j<120) (c) (v:ℝ) : ∫ _ in Sh c k j,v=sv k j*v := by
  obtain ⟨_,p,q,_⟩:=H.2.2.1 k a j b
  --> left✝ : 0 < sc k j;  p : 0 ≤ sz k j;  q : sz k j ≤ sz k (j + 1);  right✝ : sz k (j + 1) ≤ 3.55
  rw [She H a b c continuous_const,polar p (by bint) _ (fun _ _ _=>rfl),polar (p.trans q) (by bint) _ (fun _ _ _=>rfl)]; simp [sv]; /-> ⊢ sz k (j + 1) ^ 3 / (2 + 1) * (4 * π * v) - sz k j ^ 3 / (2 + 1) * (4 * π * v) = 4 * π / 3 * (sz k (j + 1) ^ 3 - sz k j ^ 3) * v -/ ring
def SI (k j) (x:Space) := ∫ z in Sh 0 k j,hc (sc k j) (gs (ga (42+k)) ‖x-z‖)
def UF (x:Space) := ∑ k∈range 11,∑ j∈range 120,gw (42+k)*SI k j x
lemma rle {n} {f g:ℕ→ℝ} (h:∀ i<n,f i≤g i) : ∑ i∈range n,f i≤∑ i∈range n,g i := sum_le_sum fun i a=>h i (mem_range.1 a)
lemma req {n} {f g:ℕ→ℝ} (h:∀ i<n,f i=g i) : ∑ i∈range n,f i=∑ i∈range n,g i := sum_congr rfl fun i a=>h i (mem_range.1 a)
lemma rnn {n} {g:ℕ→ℝ} (h:∀ i<n,0≤g i) : 0≤∑ i∈range n,g i := sum_nonneg fun i a=>h i (mem_range.1 a)
lemma cov (g:ℕ→ℝ) (r) (n) (a:g 0≤ r) (b:r<g n) : ∃ i<n,g i≤ r∧r<g (i+1) := by
  induction n with
  | zero => linarith
  | succ n ih => rcases le_or_gt (g n) r with h|h; exact ⟨n,by omega,h,b⟩; exact (ih h).imp fun i k=>⟨by omega,k.2⟩
section
variable (H:Facts)
include H
lemma UFe {x:Space} (h:0<‖x‖) : UF x=US ‖x‖ := req fun k a=>req fun j b=>by
  --> ⊢ gw (42 + k) * SI k j x = gw (42 + k) * (BH (ga (42 + k)) (sc k j) ‖x‖ (sz k (j + 1)) - BH (ga (42 + k)) (sc k j) ‖x‖ (sz k j))
  obtain ⟨c,p,q,_⟩:=H.2.2.1 k a j b
  --> c : 0 < sc k j;  p : 0 ≤ sz k j;  q : sz k j ≤ sz k (j + 1);  right✝ : sz k (j + 1) ≤ 3.55
  have g := (H.1 (42+k) (by omega)).1
  --> g : 0 < ga (42 + k)
  rw [SI,She H a b _ (by fun_prop)]; /-> ⊢ gw (42 + k) * ((∫ (z : Space) in Bl (sz k (j + 1)), hc (sc k j) (gs (ga (42 + k)) ‖x - (z + 0)‖)) - ∫ (z : Space) in Bl (sz k j), hc (sc k j) (gs (ga (42 + k)) ‖x - (z + 0)‖)) = … -/ simp only [add_zero,BHe g c h p,BHe g c h (p.trans q)]
lemma UFp (x) : 0≤UF x := rnn fun k a=>rnn fun j b=>mul_nonneg (H.1 _ (by omega)).2.le (integral_nonneg fun z=>(hcb (H.2.2.1 k a j b).1.le (gsp _ _).le).1)
lemma UFc : Continuous UF := continuous_finset_sum _ fun k a=>continuous_finset_sum _ fun j b=>by
  --> ⊢ Continuous fun a => gw (42 + k) * SI k j a
  have B (d) := hcb (H.2.2.1 k (mem_range.1 a) j (mem_range.1 b)).1.le (gsp (ga (42+k)) d).le
  --> B : ∀ (d : ℝ), 0 ≤ hc (sc k j) (gs (ga (42 + k)) d) ∧ hc (sc k j) (gs (ga (42 + k)) d) ≤ sc k j ^ 2
  exact Continuous.const_mul (continuous_of_dominated (bound:=fun _=>sc k j^2) (fun x=>Continuous.aestronglyMeasurable (by fun_prop)) (fun x=>.of_forall fun z=>by rw [norm_of_nonneg (B _).1]; exact (B _).2) (by shint) (.of_forall fun z=>by fun_prop)) _
lemma LAB {k i} (a:k<42) (b:i<5) : 0≤LA k i∧0<LB k i := by
  obtain ⟨p,q⟩:=H.1 k (by omega); obtain ⟨r,s⟩:=H.2.1 k a i b
  --> p : 0 < ga k;  q : 0 < gw k;  r : 0 ≤ lc k i;  s : 0 < lb k i
  have := gvp (add_pos p s)
  --> this : 0 < gv (ga k + lb k i)
  unfold LA LB; /-> ⊢ 0 ≤ 2 * gw k * lc k i * gv (ga k + lb k i) ∧ 0 < ga k * lb k i / (ga k + lb k i) -/ constructor <;> positivity
omit H in
lemma taum {r s} (h:r≤ s) : tau s≤tau r := by
  have := exp_le_exp.2 (show -2.35*(s-3.55)≤ -2.35*(r-3.55) by linarith)
  --> this : rexp (-2.35 * (s - 3.55)) ≤ rexp (-2.35 * (r - 3.55))
  unfold tau; /-> ⊢ 6e-5 + 235e-4 * rexp (-2.35 * (s - 3.55)) ≤ 6e-5 + 235e-4 * rexp (-2.35 * (r - 3.55)) -/ linarith
lemma tail {r} (h:3.55≤ r) : -tau r≤UL r-18/r := by
  by_cases b:r<tr 399999
  --> b : r < tr 399999
  · obtain ⟨i,a,p,q⟩:=cov tr r _ (by norm_num [tr] at h ⊢; exact h) b
    --> i : ℕ;  a : i < 399999;  p : tr i ≤ r;  q : r < tr (i + 1)
    have : 0<tr i := div_pos (by norm_num) (sub_pos.2 (by exact_mod_cast (by omega : i<400000)))
    have x : 18/r≤18/tr i := by gcongr
    have y : UL (tr (i+1))≤UL r := rle fun k a=>rle fun j b=>mul_le_mul_of_nonneg_left (gsm (LAB H a b).2.le (by nlinarith only [h,q])) (LAB H a b).1
    linarith only [x,y,taum q.le,H.2.2.2.2.2.1 i a]
  --> b : ¬r < tr 399999
  · have x : 0≤UL r := rnn fun k a=>rnn fun j b=>mul_nonneg (LAB H a b).1 (gsp _ _).le
    norm_num [tr] at b
    --> b : 1420000 ≤ r
    have : 18/r≤0.00006 := by rw [div_le_iff₀] <;> linarith
    unfold tau; /-> ⊢ -(6e-5 + 235e-4 * rexp (-2.35 * (r - 3.55))) ≤ UL r - 18 / r -/ linarith [exp_pos (-2.35*(r-3.55))]
lemma kerl {r} (h:0< r) : Numerics.ker r≤1/r := by
  rw [le_div_iff₀' h]
  --> ⊢ r * Numerics.ker r ≤ 1
  by_cases b:r<kr 2700000
  --> b : r < kr 2700000
  · obtain ⟨i,a,p,q⟩:=cov kr r _ (by simp [kr,h.le]) b
    --> i : ℕ;  a : i < 2700000;  p : kr i ≤ r;  q : r < kr (i + 1)
    have z : 0≤kr i := by unfold kr; /-> ⊢ 0 ≤ if i = 0 then 0 else 1e-3 * rexp (↑i * 9e-6) -/ split_ifs <;> positivity
    refine le_trans ?_ (H.2.2.2.1 i a)
    --> ⊢ r * Numerics.ker r ≤ kr (i + 1) * Numerics.ker (kr i)
    simp only [Numerics.ker,mul_sum]; refine rle fun k a=>?_
    --> k : ℕ;  a : k < 53
    --> ⊢ r * (2 * kw k * gs (ga k / 2) r) ≤ kr (i + 1) * (2 * kw k * gs (ga k / 2) (kr i))
    obtain ⟨u,v⟩:=H.1 k a
    --> u : 0 < ga k;  v : 0 < gw k
    have : 0<kw k := mul_pos v (gvp (add_pos u u))
    have := gsp (ga k/2) r; have := h.trans q
    --> this✝ : 0 < gs (ga k / 2) r;  this : 0 < kr (i + 1)
    gcongr; /-> ⊢ gs (ga k / 2) r ≤ gs (ga k / 2) (kr i) -/ exact gsm (by positivity) (by gcongr)
  --> b : ¬r < kr 2700000
  · apply le_of_mul_le_mul_left _ h
    --> ⊢ r * (r * Numerics.ker r) ≤ r * 1
    rw [mul_one]; refine le_trans ?_ (H.2.2.2.2.1.trans (not_lt.1 b))
    --> ⊢ r * (r * Numerics.ker r) ≤ ∑ k ∈ range 53, 2 * kw k / (ga k / 2)
    simp only [Numerics.ker,mul_sum]; refine rle fun k a=>?_
    --> k : ℕ;  a : k < 53  ⊢ r * (r * (2 * kw k * gs (ga k / 2) r)) ≤ 2 * kw k / (ga k / 2)
    obtain ⟨u,v⟩:=H.1 k a
    --> u : 0 < ga k;  v : 0 < gw k
    have : 0<kw k := mul_pos v (gvp (add_pos u u))
    have e := add_one_le_exp (ga k/2*r^2); have p := exp_pos (ga k/2*r^2)
    --> e : ga k / 2 * r ^ 2 + 1 ≤ rexp (ga k / 2 * r ^ 2);  p : 0 < rexp (ga k / 2 * r ^ 2)
    rw [gs,neg_mul,exp_neg]; generalize exp (ga k/2*r^2)=E at *
    --> E : ℝ;  e : ga k / 2 * r ^ 2 + 1 ≤ E;  p : 0 < E
    --> ⊢ r * (r * (2 * kw k * E⁻¹)) ≤ 2 * kw k / (ga k / 2)
    field_simp; /-> ⊢ r ^ 2 * ga k ≤ 2 * E -/ linarith only [e]
lemma Usc {l u t:ℝ} (l0:0<l) (lu:l≤u) (t0:0≤t) (t1:t≤1) (w:Sp) : (1-t)*(UL l+UF (l • w.1))+t*(UL u+UF (u • w.1))≤UL ((1-t)*l+t*u)+UF (((1-t)*l+t*u) • w.1)+(u-l)^2/8*UM l := by
  have A : (1-t)*UL l+t*UL u≤UL ((1-t)*l+t*u)+(u-l)^2/8*∑ k∈range 42,∑ i∈range 5,LA k i*cur (LB k i) l := by
    simp only [UL,mul_sum,← sum_add_distrib]; refine rle fun k a=>rle fun i b=>?_
    --> k : ℕ;  a : k < 42;  i : ℕ;  b : i < 5
    --> ⊢ (1 - t) * (LA k i * gs (LB k i) l) + t * (LA k i * gs (LB k i) u) ≤ LA k i * gs (LB k i) ((1 - t) * l + t * u) + (u - l) ^ 2 / 8 * (LA k i * cur (LB k i) l)
    have := gsc2 (LAB H a b).2 lu t0 t1 l0.le w 0 (fun r h=>by rwa [sub_zero,spr _ (l0.le.trans h)])
    --> this : (1 - t) * gs (LB k i) ‖l • ↑w - 0‖ + t * gs (LB k i) ‖u • ↑w - 0‖ ≤ gs (LB k i) ‖((1 - t) * l + t * u) • ↑w - 0‖ + (u - l) ^ 2 / 8 * cur (LB k i) l
    simp only [sub_zero] at this
    --> this : (1 - t) * gs (LB k i) ‖l • ↑w‖ + t * gs (LB k i) ‖u • ↑w‖ ≤ gs (LB k i) ‖((1 - t) * l + t * u) • ↑w‖ + (u - l) ^ 2 / 8 * cur (LB k i) l
    rw [spr _ l0.le,spr _ (l0.le.trans lu),spr _ (by nlinarith)] at this
    --> this : (1 - t) * gs (LB k i) l + t * gs (LB k i) u ≤ gs (LB k i) ((1 - t) * l + t * u) + (u - l) ^ 2 / 8 * cur (LB k i) l
    linarith only [mul_le_mul_of_nonneg_left this (LAB H a b).1]
  have B : (1-t)*UF (l • w.1)+t*UF (u • w.1)≤UF (((1-t)*l+t*u) • w.1)+(u-l)^2/8*∑ k∈range 11,∑ j∈range 120,gw (42+k)*(sv k j*(2*sc k j*cur (ga (42+k)) (max 0 (l-sz k (j+1))))) := by
    simp only [UF,mul_sum,← sum_add_distrib]; refine rle fun k a=>rle fun j b=>?_
    --> k : ℕ;  a : k < 11;  j : ℕ;  b : j < 120
    --> ⊢ (1 - t) * (gw (42 + k) * SI k j (l • ↑w)) + t * (gw (42 + k) * SI k j (u • ↑w)) ≤ gw (42 + k) * SI k j (((1 - t) * l + t * u) • ↑w) + (u - l) ^ 2 / 8 * (gw (42 + k) * …)
    obtain ⟨p,q⟩:=H.1 (42+k) (by omega)
    --> p : 0 < ga (42 + k);  q : 0 < gw (42 + k)
    simp only [mul_left_comm _ (gw _),← mul_add]; refine mul_le_mul_of_nonneg_left ?_ q.le
    --> ⊢ (1 - t) * SI k j (l • ↑w) + t * SI k j (u • ↑w) ≤ SI k j (((1 - t) * l + t * u) • ↑w) + (u - l) ^ 2 / 8 * …
    rw [← Shv H a b 0]; simp only [SI,← integral_const_mul]
    --> ⊢ (∫ (a : Space) in Sh 0 k j, (1 - t) * hc (sc k j) (gs (ga (42 + k)) ‖l • ↑w - a‖)) + ∫ (a : Space) in Sh 0 k j, t * hc (sc k j) (gs (ga (42 + k)) ‖u • ↑w - a‖) ≤ (∫ (z : Space) in Sh 0 k j, hc (sc k j) (gs (ga (42 + k)) ‖((1 - t) * l + t * u) • ↑w - z‖)) + ∫ (a : Space) in Sh 0 k j, (u - l) ^ 2 / 8 * …
    rw [← integral_add (by shint) (by shint),← integral_add (by shint) (by shint)]
    --> ⊢ ∫ (a : Space) in Sh 0 k j, … + … ≤ ∫ (a : Space) in Sh 0 k j, hc (sc k j) (gs (ga (42 + k)) ‖((1 - t) * l + t * u) • ↑w - a‖) + …
    refine setIntegral_mono_on (by shint) (by shint) (Shm _ _ _) fun z hz=>?_
    --> z : Space;  hz : z ∈ Sh 0 k j
    --> ⊢ (1 - t) * hc (sc k j) (gs (ga (42 + k)) ‖l • ↑w - z‖) + t * hc (sc k j) (gs (ga (42 + k)) ‖u • ↑w - z‖) ≤ hc (sc k j) (gs (ga (42 + k)) ‖((1 - t) * l + t * u) • ↑w - z‖) + …
    refine (hcs (H.2.2.1 k a j b).1.le (gsp _ _).le (by unfold cur gs; positivity) t0 t1 (gsc2 p lu t0 t1 (le_max_left 0 (l-sz k (j+1))) w z fun r h=>max_le (norm_nonneg _) ?_)).trans_eq (by ring)
    --> r : ℝ;  h : l ≤ r  ⊢ l - sz k (j + 1) ≤ ‖r • ↑w - z‖
    linarith only [h,norm_sub_norm_le (r • w.1) z,spr w (l0.le.trans h),mem_ball_zero_iff.1 hz.1]
  unfold UM; /-> ⊢ … ≤ … + (u - l) ^ 2 / 8 * (∑ k ∈ range 42, ∑ i ∈ range 5, LA k i * cur (LB k i) l + ∑ k ∈ range 11, ∑ j ∈ range 120, gw (42 + k) * (sv k j * (2 * sc k j * cur (ga (42 + k)) (max 0 (l - sz k (j + 1)))))) -/ linarith only [A,B]
def w0 : Sp := ⟨ee 0,by simp [ee]⟩
def WR (r:ℝ) := UL r+UF (r • w0.1)+0.31-12*tau (7.1-r)
lemma WRc : Continuous WR := by have := UFc H; unfold WR UL tau; /-> this : Continuous UF  ⊢ Continuous fun r => ∑ k ∈ range 42, ∑ i ∈ range 5, LA k i * gs (LB k i) r + UF (r • ↑w0) + 0.31 - 12 * (6e-5 + 235e-4 * rexp (-2.35 * (7.1 - r - 3.55))) -/ fun_prop
omit H in
lemma tau0 {r} (h:3.55≤ r) : tau r≤0.0236 := (taum h).trans (by norm_num [tau])
lemma adm : Adm fun r=>r^2*WR r-18*r := by
  refine ⟨by have := WRc H; fun_prop,fun r a b=>?_,fun i h r a b=>?_⟩
  --> r : ℝ;  a : 0 < r;  b : r < rr 0  ⊢ -19 * r ≤ (fun r => r ^ 2 * WR r - 18 * r) r
  · obtain ⟨_,p,q⟩:=rrf H (i:=0) (by omega)
    --> left✝ : 0 < rr 0;  p : rr 0 < rr (0 + 1);  q : rr (0 + 1) ≤ 3.55
    have x : 0≤UL r := rnn fun k a=>rnn fun j b=>mul_nonneg (LAB H a b).1 (gsp _ _).le
    have : 0≤WR r := by unfold WR; /-> ⊢ 0 ≤ UL r + UF (r • ↑w0) + 0.31 - 12 * tau (7.1 - r) -/ linarith [UFp H (r • w0.1),tau0 (r:=7.1-r) (by linarith)]
    nlinarith only [a,mul_nonneg (sq_nonneg r) this]
  --> i : ℕ;  h : i < 2500;  r : ℝ;  a : rr i < r;  b : r < rr (i + 1)
  --> ⊢ r ^ 2 * (VC i + (VV (i + 1) - VV i) / hh i * (r - mid i)) ≤ (fun r => r ^ 2 * WR r - 18 * r) r
  obtain ⟨o,p,q⟩:=rrf H h
  --> o : 0 < rr i;  p : rr i < rr (i + 1);  q : rr (i + 1) ≤ 3.55
  have hp : 0<hh i := sub_pos.2 p
  obtain ⟨t,ht⟩ : ∃ t,r-rr i=t*hh i := ⟨_,(div_mul_cancel₀ _ hp.ne').symm⟩
  have eh : rr (i+1)-rr i=hh i := rfl
  have S := Usc H (t:=t) o p.le (by nlinarith) (by nlinarith) w0
  --> S : (1 - t) * (UL (rr i) + UF (rr i • ↑w0)) + t * (UL (rr (i + 1)) + UF (rr (i + 1) • ↑w0)) ≤ UL ((1 - t) * rr i + t * rr (i + 1)) + UF (((1 - t) * rr i + t * rr (i + 1)) • ↑w0) + (rr (i + 1) - rr i) ^ 2 / 8 * UM (rr i)
  have e {r:ℝ} (h:0< r) : UF (r • w0.1)=US r := by rw [UFe H,spr _ h.le]; /-> ⊢ 0 < ‖r • ↑w0‖ -/ rwa [spr _ h.le]
  have er : (1-t)*rr i+t*rr (i+1)=r := by linear_combination t*eh-ht
  rw [er,e o,e (o.trans p),eh] at S
  --> S : (1 - t) * (UL (rr i) + US (rr i)) + t * (UL (rr (i + 1)) + US (rr (i + 1))) ≤ UL r + UF (r • ↑w0) + hh i ^ 2 / 8 * UM (rr i)
  have c := (convexOn_zpow (𝕜:=ℝ) (-1)).2 o (o.trans p) (show 0≤1-t by nlinarith only [ht,eh,b,hp]) (show 0≤t by nlinarith only [ht,a,hp]) (by ring)
  --> c : (fun x => x ^ (-1)) ((1 - t) • rr i + t • rr (i + 1)) ≤ (1 - t) • (fun x => x ^ (-1)) (rr i) + t • (fun x => x ^ (-1)) (rr (i + 1))
  simp only [smul_eq_mul,er,zpow_neg_one] at c
  --> c : r⁻¹ ≤ (1 - t) * (rr i)⁻¹ + t * (rr (i + 1))⁻¹
  have := o.trans a
  --> this : 0 < r
  beta_reduce
  --> ⊢ r ^ 2 * (VC i + (VV (i + 1) - VV i) / hh i * (r - mid i)) ≤ r ^ 2 * WR r - 18 * r
  rw [show r^2*WR r-18*r=r^2*(WR r-18/r) by field_simp]; refine mul_le_mul_of_nonneg_left ?_ (sq_nonneg _)
  --> ⊢ VC i + (VV (i + 1) - VV i) / hh i * (r - mid i) ≤ WR r - 18 / r
  rw [show r-mid i=hh i*(t-1/2) by unfold mid; linarith only [ht,eh],← mul_assoc,div_mul_cancel₀ _ hp.ne']
  --> ⊢ VC i + (VV (i + 1) - VV i) * (t - 1 / 2) ≤ WR r - 18 / r
  simp only [VC,VV,US2e,WR,div_eq_mul_inv (18:ℝ)]
  --> ⊢ (UL (rr i) + US (rr i) - 18 * (rr i)⁻¹ + (UL (rr (i + 1)) + US (rr (i + 1)) - 18 * (rr (i + 1))⁻¹)) / 2 - UM (rr i) * hh i ^ 2 / 8 + 0.31 - 12 * tau (7.1 - rr (i + 1)) + (UL (rr (i + 1)) + US (rr (i + 1)) - 18 * (rr (i + 1))⁻¹ - (UL (rr i) + US (rr i) - 18 * (rr i)⁻¹)) * (t - 1 / 2) ≤ UL r + UF (r • ↑w0) + 0.31 - 12 * tau (7.1 - r) - 18 * r⁻¹
  linarith only [S,c,taum (show 7.1-rr (i+1)≤7.1-r by linarith only [b])]
lemma longk {n} (x:Cf n) {k} (h:k<42) : ∑ i,∑ A∈range 13,∑ m∈range 5,LA k m*gs (LB k m) ‖x i-NP A‖-gw k*CL k≤∑ i,∑ j,kw k*gs (ga k/2) ‖x i-x j‖ := by
  obtain ⟨p,q⟩:=H.1 k (by omega)
  --> p : 0 < ga k;  q : 0 < gw k
  have G {ι κ:Type} (s:Finset ι) (t:Finset κ) (c a:ι→ℝ) (d b:κ→ℝ) (y:ι→Space) (w:κ→Space) (pa:∀ i∈s,0<a i) (pb:∀ i∈t,0<b i) :
      Integrable (fun z=>(∑ i∈s,c i*gs (a i) ‖y i-z‖)*∑ j∈t,d j*gs (b j) ‖w j-z‖) ∧ ∫ z,(∑ i∈s,c i*gs (a i) ‖y i-z‖)*∑ j∈t,d j*gs (b j) ‖w j-z‖=∑ i∈s,∑ j∈t,c i*d j*(gv (a i+b j)*gs (a i*b j/(a i+b j)) ‖y i-w j‖) := by
    have I (i hi j hj) := (ggi (pa i hi) (pb j hj) (y i) (w j)).const_mul (c i*d j)
    --> I : ∀ i ∈ s, ∀ j ∈ t, Integrable (fun x => c i * d j * (gs (a i) ‖y i - x‖ * gs (b j) ‖w j - x‖)) volume
    simp only [sum_mul_sum,mul_mul_mul_comm (c _) (gs _ _)]
    --> ⊢ Integrable (fun z => ∑ x ∈ s, ∑ x_1 ∈ t, c x * d x_1 * (gs (a x) ‖y x - z‖ * gs (b x_1) ‖w x_1 - z‖)) volume ∧ ∫ (z : Space), ∑ x ∈ s, ∑ x_1 ∈ t, c x * d x_1 * (gs (a x) ‖y x - z‖ * gs (b x_1) ‖w x_1 - z‖) = …
    refine ⟨integrable_finset_sum _ fun i h=>integrable_finset_sum _ (I i h),?_⟩
    --> ⊢ ∫ (z : Space), ∑ x ∈ s, ∑ x_1 ∈ t, c x * d x_1 * (gs (a x) ‖y x - z‖ * gs (b x_1) ‖w x_1 - z‖) = ∑ i ∈ s, ∑ j ∈ t, c i * d j * (gv (a i + b j) * gs (a i * b j / (a i + b j)) ‖y i - w j‖)
    rw [iss _ _ I]; /-> ⊢ ∑ i ∈ s, ∑ j ∈ t, ∫ (x : Space), c i * d j * (gs (a i) ‖y i - x‖ * gs (b j) ‖w j - x‖) = … -/ exact sum_congr rfl fun i hi=>sum_congr rfl fun j hj=>by rw [integral_const_mul,gg (pa i hi) (pb j hj)]
  have P : ∀ i∈range 13×ˢrange 5,0<lb k i.2 := fun i a=>(H.2.1 k h _ (mem_range.1 (mem_product.1 a).2)).2
  have a := G univ univ (fun _=>1) _ (fun _=>1) _ x x (fun _ _=>p) (fun _ _=>p)
  --> a : Integrable (fun z => (∑ i, 1 * gs (ga k) ‖x i - z‖) * ∑ j, 1 * gs (ga k) ‖x j - z‖) volume ∧ ∫ (z : Space), (∑ i, 1 * gs (ga k) ‖x i - z‖) * ∑ j, 1 * gs (ga k) ‖x j - z‖ = ∑ i, ∑ j, 1 * 1 * (gv (ga k + ga k) * gs (ga k * ga k / (ga k + ga k)) ‖x i - x j‖)
  have b := G univ _ (fun _=>1) _ (fun i:ℕ×ℕ=>lc k i.2) _ x (fun i=>NP i.1) (fun _ _=>p) P
  --> b : Integrable (fun z => (∑ i, 1 * gs (ga k) ‖x i - z‖) * ∑ j ∈ range 13 ×ˢ range 5, lc k j.2 * gs (lb k j.2) ‖NP j.1 - z‖) volume ∧ ∫ (z : Space), (∑ i, 1 * gs (ga k) ‖x i - z‖) * ∑ j ∈ range 13 ×ˢ range 5, lc k j.2 * gs (lb k j.2) ‖NP j.1 - z‖ = ∑ i, ∑ j ∈ range 13 ×ˢ range 5, 1 * lc k j.2 * (gv (ga k + lb k j.2) * gs (ga k * lb k j.2 / (ga k + lb k j.2)) ‖x i - NP j.1‖)
  have c := G _ _ (fun i:ℕ×ℕ=>lc k i.2) _ (fun i:ℕ×ℕ=>lc k i.2) _ (fun i=>NP i.1) (fun i=>NP i.1) P P
  have m := integral_mono ((b.1.const_mul 2).sub c.1) a.1 fun z=>(show ∀ u v:ℝ,2*(u*v)-v*v≤u*u from fun u v=>by nlinarith only [sq_nonneg (u-v)]) _ _
  --> m : ∫ (x_1 : Space), ((fun x_2 => 2 * ((∑ i, 1 * gs (ga k) ‖x i - x_2‖) * ∑ j ∈ range 13 ×ˢ range 5, lc k j.2 * gs (lb k j.2) ‖NP j.1 - x_2‖)) - fun z => (∑ i ∈ range 13 ×ˢ range 5, lc k i.2 * gs (lb k i.2) ‖NP i.1 - z‖) * ∑ j ∈ range 13 ×ˢ range 5, lc k j.2 * gs (lb k j.2) ‖NP j.1 - z‖) x_1 ≤ ∫ (x_1 : Space), (∑ i, 1 * gs (ga k) ‖x i - x_1‖) * ∑ j, 1 * gs (ga k) ‖x j - x_1‖
  rw [integral_sub' (b.1.const_mul 2) c.1,integral_const_mul,a.2,b.2,c.2,show ga k*ga k/(ga k+ga k)=ga k/2 by field_simp; ring] at m
  --> m : 2 * ∑ i, ∑ j ∈ range 13 ×ˢ range 5, 1 * lc k j.2 * (gv (ga k + lb k j.2) * gs (ga k * lb k j.2 / (ga k + lb k j.2)) ‖x i - NP j.1‖) - ∑ i ∈ range 13 ×ˢ range 5, ∑ j ∈ range 13 ×ˢ range 5, lc k i.2 * lc k j.2 * (gv (lb k i.2 + lb k j.2) * gs (lb k i.2 * lb k j.2 / (lb k i.2 + lb k j.2)) ‖NP i.1 - NP j.1‖) ≤ ∑ i, ∑ j, 1 * 1 * (gv (ga k + ga k) * gs (ga k / 2) ‖x i - x j‖)
  have e (A B) : (if A=B then 0 else √(dd A B))=‖NP A-NP B‖ := by rw [← NPd]; /-> ⊢ (if A = B then 0 else ‖NP A - NP B‖) = ‖NP A - NP B‖ -/ split_ifs with h <;> simp [h]
  have m := mul_le_mul_of_nonneg_left m q.le
  --> m : gw k * (… - …) ≤ gw k * …
  simp only [CL,e,LA,LB,kw]
  --> ⊢ ∑ i, ∑ A ∈ range 13, ∑ m ∈ range 5, 2 * gw k * lc k m * gv (ga k + lb k m) * gs (ga k * lb k m / (ga k + lb k m)) ‖x i - NP A‖ - gw k * ∑ x ∈ range 13, ∑ x_1 ∈ range 5, ∑ x_2 ∈ range 13, ∑ x_3 ∈ range 5, lc k x_1 * lc k x_3 * (gv (lb k x_1 + lb k x_3) * gs (lb k x_1 * lb k x_3 / (lb k x_1 + lb k x_3)) ‖NP x - NP x_2‖) ≤ ∑ i, ∑ j, gw k * gv (ga k + ga k) * gs (ga k / 2) ‖x i - x j‖
  simpa only [sum_product,mul_sub,mul_sum,one_mul,mul_assoc,mul_left_comm (gw k) 2,zero_add] using m
lemma shortk {n} (x:Cf n) {k} (h:k<11) : ∑ A∈range 13,∑ j∈range 120,gw (42+k)*(∑ i,SI k j (x i-NP A)-sv k j*sc k j^2)≤∑ i,∑ j,kw (42+k)*gs (ga (42+k)/2) ‖x i-x j‖-n*kw (42+k) := by
  obtain ⟨p,q⟩:=H.1 (42+k) (by omega)
  --> p : 0 < ga (42 + k);  q : 0 < gw (42 + k)
  let g (i) (z:Space) := gs (ga (42+k)) ‖x i-z‖
  have g0 (i z) : 0≤g i z := (gsp _ _).le
  let P (z) := ∑ i,∑ j∈univ.erase i,g i z*g j z
  have I : Integrable P := integrable_finset_sum _ fun i _=>integrable_finset_sum _ fun j _=>ggi p p _ _
  have e : gw (42+k)*∫ z,P z=∑ i,∑ j,kw (42+k)*gs (ga (42+k)/2) ‖x i-x j‖-n*kw (42+k) := by
    simp only [P,g]; rw [integral_finset_sum _ fun i _=>integrable_finset_sum _ fun j _=>ggi p p (x i) (x j),sum_congr rfl fun i _=>integral_finset_sum (univ.erase i) fun j _=>ggi p p (x i) (x j)]
    --> ⊢ gw (42 + k) * ∑ i, ∑ i_1 ∈ univ.erase i, ∫ (a : Space), gs (ga (42 + k)) ‖x i - a‖ * gs (ga (42 + k)) ‖x i_1 - a‖ ∂volume = …
    simp only [gg p p,show ga (42+k)*ga (42+k)/(ga (42+k)+ga (42+k))=ga (42+k)/2 by field_simp; ring,← mul_sum]
    --> ⊢ gw (42 + k) * (gv (ga (42 + k) + ga (42 + k)) * ∑ i, ∑ i_1 ∈ univ.erase i, gs (ga (42 + k) / 2) ‖x i - x i_1‖) = kw (42 + k) * ∑ i, ∑ i_1, gs (ga (42 + k) / 2) ‖x i - x i_1‖ - ↑n * kw (42 + k)
    simp [show ∀ a,gs a 0=1 by simp [gs],kw]; /-> ⊢ gw (42 + k) * (gv (ga (42 + k) + ga (42 + k)) * (∑ x_1, ∑ i, gs (ga (42 + k) / 2) ‖x x_1 - x i‖ - ↑n)) = gw (42 + k) * gv (ga (42 + k) + ga (42 + k)) * … - ↑n * (gw (42 + k) * gv (ga (42 + k) + ga (42 + k))) -/ ring
  rw [← e]; simp only [← mul_sum]; refine mul_le_mul_of_nonneg_left ?_ q.le
  --> ⊢ ∑ i ∈ range 13, ∑ i_1 ∈ range 120, (∑ i_2, SI k i_1 (x i_2 - NP i) - sv k i_1 * sc k i_1 ^ 2) ≤ ∫ (z : Space), P z
  have F := H.2.2.1 k h
  --> F : ∀ j < 120, 0 < sc k j ∧ 0 ≤ sz k j ∧ sz k j ≤ sz k (j + 1) ∧ sz k (j + 1) ≤ 3.55
  have mo (i j) (a:i≤j) (b:j≤120) : sz k i≤ sz k j := by
    induction j,a using Nat.le_induction with
    --> b : i ≤ 120  ⊢ sz k i ≤ sz k i
    | base => rfl
    --> ih : j ≤ 120 → sz k i ≤ sz k j;  b : j + 1 ≤ 120  ⊢ sz k i ≤ sz k (j + 1)
    | succ j _ ih => exact (ih (by omega)).trans (F j b).2.2.1
  refine le_trans ?_ (setIntegral_le_integral (s:=⋃ a∈range 13×ˢrange 120,Sh (NP a.1) k a.2) I (.of_forall fun z=>sum_nonneg fun i _=>sum_nonneg fun j _=>mul_nonneg (g0 _ _) (g0 _ _)))
  --> ⊢ … ≤ ∫ (x : Space) in ⋃ a ∈ range 13 ×ˢ range 120, Sh (NP a.1) k a.2, P x
  rw [integral_biUnion_finset _ (fun _ _=>Shm _ _ _) (by
    --> ⊢ (↑(range 13 ×ˢ range 120)).Pairwise (Function.onFun Disjoint fun x => Sh (NP x.1) k x.2)
    rintro ⟨A,i⟩ a ⟨B,j⟩ b ne
    --> A i : ℕ;  a : (A, i) ∈ ↑(range 13 ×ˢ range 120);  B j : ℕ;  b : (B, j) ∈ ↑(range 13 ×ˢ range 120)
    --> ne : (A, i) ≠ (B, j)  ⊢ Function.onFun Disjoint (fun x => Sh (NP x.1) k x.2) (A, i) (B, j)
    simp only [mem_coe,mem_product,mem_range] at a b
    --> a : A < 13 ∧ i < 120;  b : B < 13 ∧ j < 120
    refine Set.disjoint_left.2 fun z u v=>?_
    --> z : Space;  u : z ∈ (fun x => Sh (NP x.1) k x.2) (A, i);  v : z ∈ (fun x => Sh (NP x.1) k x.2) (B, j)
    --> ⊢ False
    simp only [Sh,Set.mem_diff,mem_ball_iff_norm,not_lt] at u v
    --> u : ‖z - NP A‖ < sz k (i + 1) ∧ sz k i ≤ ‖z - NP A‖
    --> v : ‖z - NP B‖ < sz k (j + 1) ∧ sz k j ≤ ‖z - NP B‖
    by_cases c:A=B
    --> c : A = B
    · subst c; rcases lt_trichotomy i j with l|l|l
      --> ne : (A, i) ≠ (A, j);  b : A < 13 ∧ j < 120;  v : ‖z - NP A‖ < sz k (j + 1) ∧ sz k j ≤ ‖z - NP A‖
      --> l : i < j
      · linarith only [u.1,v.2,mo (i+1) j l b.2.le]
      --> ne : (A, i) ≠ (A, j);  b : A < 13 ∧ j < 120;  v : ‖z - NP A‖ < sz k (j + 1) ∧ sz k j ≤ ‖z - NP A‖
      --> l : i = j
      · exact ne (by rw [l])
      --> ne : (A, i) ≠ (A, j);  b : A < 13 ∧ j < 120;  v : ‖z - NP A‖ < sz k (j + 1) ∧ sz k j ≤ ‖z - NP A‖
      --> l : j < i
      · linarith only [u.2,v.1,mo (j+1) i l a.2.le]
    --> c : ¬A = B
    · linarith only [u.1,v.1,NPt a.1 b.1 c z,(F i a.2).2.2.2,(F j b.2).2.2.2]) (fun _ _=>I.integrableOn),sum_product]
  --> ⊢ … ≤ ∑ x ∈ range 13, ∑ y ∈ range 120, ∫ (x : Space) in Sh (NP (x, y).1) k (x, y).2, P x ∂volume
  refine rle fun A a=>rle fun j b=>?_
  --> A : ℕ;  a : A < 13;  j : ℕ;  b : j < 120
  --> ⊢ ∑ i, SI k j (x i - NP A) - sv k j * sc k j ^ 2 ≤ ∫ (x : Space) in Sh (NP (A, j).1) k (A, j).2, P x ∂volume
  have s (i) : SI k j (x i-NP A)=∫ z in Sh (NP A) k j,hc (sc k j) (g i z) := by
    rw [SI,She H h b _ (by fun_prop),She H h b _ (by fun_prop)]; /-> ⊢ (∫ (z : Space) in Bl (sz k (j + 1)), hc (sc k j) (gs (ga (42 + k)) ‖x i - NP A - (z + 0)‖)) - ∫ (z : Space) in Bl (sz k j), hc (sc k j) (gs (ga (42 + k)) ‖x i - NP A - (z + 0)‖) = (∫ (z : Space) in Bl (sz k (j + 1)), hc (sc k j) (g i (z + NP A))) - ∫ (z : Space) in Bl (sz k j), hc (sc k j) (g i (z + NP A)) -/ simp only [g,add_zero,sub_sub,add_comm (NP A)]
  simp only [s]; rw [← Shv H h b (NP A),← integral_finset_sum _ fun _ _=>by shint,← integral_sub (by shint) (by shint)]
  --> ⊢ ∫ (a : Space) in Sh (NP A) k j, ∑ i, hc (sc k j) (g i a) - sc k j ^ 2 ≤ ∫ (x : Space) in Sh (NP A) k j, P x ∂volume
  refine integral_mono (by shint) I.integrableOn fun z=>?_
  --> z : Space  ⊢ ∑ i, hc (sc k j) (g i z) - sc k j ^ 2 ≤ P z
  have c := (F j b).1.le
  --> c : 0 ≤ sc k j
  refine le_trans ?_ (sum_le_sum fun i _=>sum_le_sum fun l _=>mul_le_mul (min_le_left (g i z) (sc k j)) (min_le_left (g l z) (sc k j)) (le_min (g0 _ _) c) (g0 _ _))
  --> ⊢ … ≤ ∑ i, ∑ i_1 ∈ univ.erase i, min (g i z) (sc k j) * min (g i_1 z) (sc k j)
  simp only [sum_erase_eq_sub (mem_univ _)]
  --> ⊢ … ≤ ∑ x, (∑ x_1, min (g x z) (sc k j) * min (g x_1 z) (sc k j) - min (g x z) (sc k j) * min (g x z) (sc k j))
  simp only [hc,sum_sub_distrib,← mul_sum,← sum_mul,sq]; /-> ⊢ 2 * sc k j * ∑ i, min (g i z) (sc k j) - ∑ x, … - sc k j * sc k j ≤ (∑ i, min (g i z) (sc k j)) * ∑ i, min (g i z) (sc k j) - ∑ x, min (g x z) (sc k j) * min (g x z) (sc k j) -/ linarith only [sq_nonneg (∑ i,min (g i z) (sc k j)-sc k j)]
def UT (y:Space) := ∑ A∈range 13,(UL ‖y-NP A‖+UF (y-NP A))+0.31
lemma rep {n} (x:Cf n) (h:∀ i j,j≠i→x i≠x j) : ∑ i,UT (x i)-CT-n*(SE+0.31)≤(∑ i,∑ j,1/‖x i-x j‖)/2 := by
  have a := rle fun k h=>longk H x (k:=k) h
  --> a : ∑ i ∈ range 42, (∑ i_1, ∑ A ∈ range 13, ∑ m ∈ range 5, LA i m * gs (LB i m) ‖x i_1 - NP A‖ - gw i * CL i) ≤ ∑ i ∈ range 42, ∑ i_1, ∑ j, kw i * gs (ga i / 2) ‖x i_1 - x j‖
  have b := rle fun k h=>shortk H x (k:=k) h
  --> b : ∑ i ∈ range 11, ∑ A ∈ range 13, ∑ j ∈ range 120, gw (42 + i) * (∑ i_1, SI i j (x i_1 - NP A) - sv i j * sc i j ^ 2) ≤ ∑ i ∈ range 11, (∑ i_1, ∑ j, kw (42 + i) * gs (ga (42 + i) / 2) ‖x i_1 - x j‖ - ↑n * kw (42 + i))
  have c : ∑ i,∑ j,Numerics.ker ‖x i-x j‖≤∑ i,∑ j,(1/‖x i-x j‖+if j=i then Numerics.ker 0 else 0) := sum_le_sum fun i _=>sum_le_sum fun j _=>by
    --> i : Fin n;  x✝¹ : i ∈ univ;  j : Fin n;  x✝ : j ∈ univ
    --> ⊢ Numerics.ker ‖x i - x j‖ ≤ 1 / ‖x i - x j‖ + if j = i then Numerics.ker 0 else 0
    split_ifs with e; simp [e]; /-> e : ¬j = i  ⊢ Numerics.ker ‖x i - x j‖ ≤ 1 / ‖x i - x j‖ + 0 -/ simpa using kerl H (norm_pos_iff.2 (sub_ne_zero.2 (h i j e)))
  have s3 {ι κ:Type} (N) (s:Finset ι) (t:Finset κ) (f:ℕ→ι→κ→ℝ) : ∑ k∈range N,∑ i∈s,∑ j∈t,f k i j=∑ i∈s,∑ j∈t,∑ k∈range N,f k i j := by rw [sum_comm]; /-> ⊢ ∑ y ∈ s, ∑ x ∈ range N, ∑ j ∈ t, f x y j = ∑ i ∈ s, ∑ j ∈ t, ∑ k ∈ range N, f k i j -/ exact sum_congr rfl fun _ _=>sum_comm
  have ke (r) : Numerics.ker r=2*(∑ k∈range 42,kw k*gs (ga k/2) r+∑ k∈range 11,kw (42+k)*gs (ga (42+k)/2) r) := by
    rw [← sum_range_add (fun k=>kw k*gs (ga k/2) r),mul_sum]; /-> ⊢ Numerics.ker r = ∑ i ∈ range (42 + 11), 2 * (kw i * gs (ga i / 2) r) -/ simp only [Numerics.ker,mul_assoc]
  simp only [ke,← mul_sum _ _ (2:ℝ),sum_add_distrib,Fintype.sum_ite_eq',show ∀ a,gs a 0=1 by simp [gs],mul_one,sum_const,card_univ,Fintype.card_fin,nsmul_eq_mul] at c
  --> c : 2 * (∑ x_1, ∑ x_2, ∑ k ∈ range 42, kw k * gs (ga k / 2) ‖x x_1 - x x_2‖ + ∑ x_1, ∑ x_2, ∑ k ∈ range 11, kw (42 + k) * gs (ga (42 + k) / 2) ‖x x_1 - x x_2‖) ≤ ∑ x_1, ∑ x_2, 1 / ‖x x_1 - x x_2‖ + 2 * (↑n * ∑ x ∈ range 42, kw x + ↑n * ∑ x ∈ range 11, kw (42 + x))
  rw [sum_sub_distrib,s3 42,s3 42 univ univ] at a
  --> a : ∑ i, ∑ j ∈ range 13, ∑ k ∈ range 42, ∑ m ∈ range 5, LA k m * gs (LB k m) ‖x i - NP j‖ - ∑ x ∈ range 42, gw x * CL x ≤ ∑ i, ∑ j, ∑ k ∈ range 42, kw k * gs (ga k / 2) ‖x i - x j‖
  simp only [mul_sub,sum_sub_distrib,sum_const,card_range,nsmul_eq_mul,← mul_sum _ _ (n:ℝ),Nat.cast_ofNat,← mul_sum _ _ (13:ℝ)] at b
  --> b : ∑ x_1 ∈ range 11, ∑ x_2 ∈ range 13, ∑ x_3 ∈ range 120, gw (42 + x_1) * ∑ i, SI x_1 x_3 (x i - NP x_2) - 13 * ∑ i ∈ range 11, ∑ x ∈ range 120, gw (42 + i) * (sv i x * sc i x ^ 2) ≤ ∑ x_1 ∈ range 11, ∑ i, ∑ j, kw (42 + x_1) * gs (ga (42 + x_1) / 2) ‖x i - x j‖ - ↑n * ∑ i ∈ range 11, kw (42 + i)
  rw [s3 11 univ univ] at b
  --> b : … ≤ ∑ i, ∑ j, ∑ k ∈ range 11, kw (42 + k) * gs (ga (42 + k) / 2) ‖x i - x j‖ - ↑n * ∑ i ∈ range 11, kw (42 + i)
  have e : ∑ k∈range 11,∑ A∈range 13,∑ j∈range 120,gw (42+k)*∑ i,SI k j (x i-NP A)=∑ i,∑ A∈range 13,UF (x i-NP A) := by
    rw [sum_comm]; /-> ⊢ ∑ y ∈ range 13, ∑ x_1 ∈ range 11, ∑ j ∈ range 120, gw (42 + x_1) * ∑ i, SI x_1 j (x i - NP y) = … -/ simp only [UF,mul_sum,sum_comm (t:=(univ:Finset (Fin n)))]
  simp only [UT,UL,CT,SE,sum_add_distrib,sum_const,card_univ,Fintype.card_fin,nsmul_eq_mul]
  --> ⊢ ∑ x_1, ∑ x_2 ∈ range 13, ∑ k ∈ range 42, ∑ i ∈ range 5, LA k i * gs (LB k i) ‖x x_1 - NP x_2‖ + ∑ x_1, ∑ x_2 ∈ range 13, UF (x x_1 - NP x_2) + ↑n * 0.31 - (∑ k ∈ range 42, gw k * CL k + 13 * ∑ k ∈ range 11, ∑ j ∈ range 120, gw (42 + k) * (sv k j * sc k j ^ 2)) - ↑n * (∑ k ∈ range 42, kw k + 0.31) ≤ (∑ i, ∑ j, 1 / ‖x i - x j‖) / 2
  linarith only [a,b,c,e]
lemma UTi (R) : Integrable (fun y=>UT y-VN y) (nu R) := Integrable.sub (bi (by have := UFc H; unfold UT UL; fun_prop)) (VNi R)
lemma oneb {f:Space→ℝ} (c:ContDiff ℝ 1 f) (s:HasCompactSupport f) : 0≤(∫ y,gr f y+(UT y-VN y)*f y^2)+∑ A∈range 13,∑ a,∑ k∈range 3,(∫ y,PH a k (y-NP A)*f y)^2 := by
  let E (y) := gr f y+(UT y-VN y)*f y^2
  have c0 := c.continuous; have c1 := c.continuous_fderiv one_ne_zero; have c2 := WRc H
  --> c0 : Continuous f;  c1 : Continuous (fderiv ℝ f);  c2 : Continuous WR
  have I : Integrable E := (dint c s ee).add ((locb fun R _=>UTi H R).integrable_smul_right_of_hasCompactSupport (c0.pow 2) (s.comp_left (g:=fun t:ℝ=>t^2) (by simp)))
  let v (y:Space) := UL ‖y‖+UF y-18/‖y‖
  have e (y) : UT y-VN y=∑ A∈range 13,v (y-NP A)+0.31 := by simp only [UT,VN,v,sum_sub_distrib,mul_one_div]; /-> ⊢ ∑ A ∈ range 13, (UL ‖y - NP A‖ + UF (y - NP A)) + 0.31 - ∑ x ∈ range 13, 18 / ‖y - NP x‖ = ∑ A ∈ range 13, (UL ‖y - NP A‖ + UF (y - NP A)) - ∑ x ∈ range 13, 18 / ‖y - NP x‖ + 0.31 -/ ring
  have t {r y} (a:3.55≤ r) (b:r≤‖y‖) : -tau r≤v y := by simp only [v]; /-> ⊢ -tau r ≤ UL ‖y‖ + UF y - 18 / ‖y‖ -/ linarith only [tail H (a.trans b),UFp H y,taum b]
  have o : 0≤∫ y in (⋃ A∈range 13,Metric.ball (NP A) 3.55)ᶜ,E y := setIntegral_nonneg (Finset.measurableSet_biUnion _ fun _ _=>measurableSet_ball).compl fun y h=>by
    --> y : Space;  h : y ∈ (⋃ A ∈ range 13, Metric.ball (NP A) 3.55)ᶜ  ⊢ 0 ≤ E y
    simp [dist_eq_norm] at h
    --> h : ∀ i < 13, 3.55 ≤ ‖y - NP i‖
    have := rle fun A a=>t le_rfl (h A a)
    --> this : ∑ i ∈ range 13, -tau 3.55 ≤ ∑ i ∈ range 13, v (y - NP i)
    simp only [sum_const,card_range,nsmul_eq_mul,Nat.cast_ofNat] at this
    --> this : 13 * -tau 3.55 ≤ ∑ i ∈ range 13, v (y - NP i)
    exact add_nonneg (by unfold gr; positivity) (mul_nonneg (by rw [e]; linarith only [this,tau0 le_rfl]) (sq_nonneg _))
  rw [setIntegral_compl (Finset.measurableSet_biUnion _ fun _ _=>measurableSet_ball) I,integral_biUnion_finset _ (fun _ _=>measurableSet_ball) (fun A a B b n=>Metric.ball_disjoint_ball (by rw [dist_eq_norm]; linarith only [NPs (mem_range.1 a) (mem_range.1 b) n])) (fun _ _=>I.integrableOn),sub_nonneg] at o
  --> o : ∑ i ∈ range 13, ∫ (x : Space) in Metric.ball (NP i) 3.55, E x ≤ ∫ (x : Space), E x
  refine le_trans ?_ (add_le_add o le_rfl)
  --> ⊢ 0 ≤ (∑ i ∈ range 13, ∫ (x : Space) in Metric.ball (NP i) 3.55, E x) + …
  rw [← sum_add_distrib]; refine rnn fun A a=>?_
  --> A : ℕ;  a : A < 13  ⊢ 0 ≤ (∫ (x : Space) in Metric.ball (NP A) 3.55, E x) + …
  have k : ContDiff ℝ 1 fun y=>f (y+NP A) := by fun_prop
  have g (y) : gr (fun y=>f (y+NP A)) y=gr f (y+NP A) := by simp only [gr,fderiv_comp_add_right]
  have ne : ∀ᵐ y ∂nu 3.55,0<‖y‖ := ae_restrict_of_ae ((volume.ae_ne (0:Space)).mono fun _=>norm_pos_iff.2)
  have J : IntegrableOn (fun y=>gr (fun y=>f (y+NP A)) y+(‖y‖^2*WR ‖y‖-18*‖y‖)/‖y‖^2*f (y+NP A)^2) (Bl 3.55) := by
    have a : IntegrableOn (fun y=>gr f (y+NP A)+WR ‖y‖*f (y+NP A)^2) (Bl 3.55) := by unfold gr; /-> ⊢ IntegrableOn (fun y => ∑ k, (fderiv ℝ f (y + NP A)) (ee k) ^ 2 / 2 + WR ‖y‖ * f (y + NP A) ^ 2) (Bl 3.55) volume -/ bint
    have b := IntegrableOn.mul_continuousOn_of_subset (sing1 3.55 0) (g':=fun y=>18*f (y+NP A)^2) (Continuous.continuousOn (by fun_prop)) measurableSet_ball (isCompact_closedBall _ _) Metric.ball_subset_closedBall
    --> b : IntegrableOn (fun x => 1 / ‖x - 0‖ * (18 * f (x + NP A) ^ 2)) (Bl 3.55) volume
    exact Integrable.congr (a.sub b) (ne.mono fun y h=>by simp only [g,Pi.sub_apply,sub_zero]; field_simp; /-> y : Space;  h : 0 < ‖y‖  ⊢ (gr f (y + NP A) + WR ‖y‖ * f (y + NP A) ^ 2) * ‖y‖ - f (y + NP A) ^ 2 * 18 = gr f (y + NP A) * ‖y‖ + f (y + NP A) ^ 2 * (WR ‖y‖ * ‖y‖ - 18) -/ ring)
  refine (ball0 H (adm H) k J).trans (add_le_add ?_ (le_of_eq ?_))
  --> ⊢ ∫ (x : Space) in Bl 3.55, gr (fun y => f (y + NP A)) x + (‖x‖ ^ 2 * WR ‖x‖ - 18 * ‖x‖) / ‖x‖ ^ 2 * f (x + NP A) ^ 2 ≤ ∫ (x : Space) in Metric.ball (NP A) 3.55, E x
  · rw [shb (NP A)]; refine integral_mono_ae J (I.comp_add_right _).restrict ?_
    --> ⊢ (fun x => …) ≤ᵐ[volume.restrict (Bl 3.55)] fun x => E (x + NP A)
    filter_upwards [ne,ae_restrict_mem measurableSet_ball] with y p q
    --> y : Space;  p : 0 < ‖y‖;  q : y ∈ Bl 3.55
    --> ⊢ gr (fun y => f (y + NP A)) y + (‖y‖ ^ 2 * WR ‖y‖ - 18 * ‖y‖) / ‖y‖ ^ 2 * f (y + NP A) ^ 2 ≤ E (y + NP A)
    rw [mem_ball_zero_iff] at q
    --> q : ‖y‖ < 3.55
    rw [g]; refine add_le_add le_rfl (mul_le_mul_of_nonneg_right ?_ (sq_nonneg _))
    --> ⊢ (‖y‖ ^ 2 * WR ‖y‖ - 18 * ‖y‖) / ‖y‖ ^ 2 ≤ UT (y + NP A) - VN (y + NP A)
    rw [show (‖y‖^2*WR ‖y‖-18*‖y‖)/‖y‖^2=WR ‖y‖-18/‖y‖ by field_simp,e,← add_sum_erase _ _ (mem_range.2 a),add_sub_cancel_right,WR,UFe H (by rwa [spr _ p.le]),spr _ p.le,← UFe H p]
    --> ⊢ UL ‖y‖ + UF y + 0.31 - 12 * tau (7.1 - ‖y‖) - 18 / ‖y‖ ≤ v y + ∑ x ∈ (range 13).erase A, v (y + NP A - NP x) + 0.31
    have := sum_le_sum (s:=(range 13).erase A) fun B b=>t (r:=7.1-‖y‖) (y:=y+NP A-NP B) (by linarith only [q]) (by
      --> B : ℕ;  b : B ∈ (range 13).erase A  ⊢ 7.1 - ‖y‖ ≤ ‖y + NP A - NP B‖
      have := NPt (mem_range.1 (mem_of_mem_erase b)) a (ne_of_mem_erase b) (y+NP A); rw [add_sub_cancel_right] at this; /-> this : 7.1 ≤ ‖y + NP A - NP B‖ + ‖y‖ -/ linarith only [this])
    --> this : ∑ i ∈ (range 13).erase A, -tau (7.1 - ‖y‖) ≤ ∑ i ∈ (range 13).erase A, v (y + NP A - NP i)
    rw [sum_const,card_erase_of_mem (mem_range.2 a),card_range,nsmul_eq_mul,show ((13-1:ℕ):ℝ)=12 by norm_num] at this
    --> this : 12 * -tau (7.1 - ‖y‖) ≤ ∑ i ∈ (range 13).erase A, v (y + NP A - NP i)
    simp only [v] at this ⊢; /-> this : 12 * -tau (7.1 - ‖y‖) ≤ ∑ x ∈ (range 13).erase A, (UL ‖y + NP A - NP x‖ + UF (y + NP A - NP x) - 18 / ‖y + NP A - NP x‖)  ⊢ … ≤ UL ‖y‖ + UF y - 18 / ‖y‖ + ∑ x ∈ (range 13).erase A, (UL ‖y + NP A - NP x‖ + UF (y + NP A - NP x) - 18 / ‖y + NP A - NP x‖) + 0.31 -/ linarith only [this]
  --> ⊢ ∑ a, ∑ k ∈ range 3, (fn (yl a) k fun r => yc a fun x => f (r • x + NP A)) ^ 2 = …
  · refine sum_congr rfl fun a _=>req fun l _=>?_
    --> a : Fin 4;  x✝¹ : a ∈ univ;  l : ℕ;  x✝ : l < 3
    --> ⊢ (fn (yl a) l fun r => yc a fun x => f (r • x + NP A)) ^ 2 = (∫ (y : Space), PH a l (y - NP A) * f y) ^ 2
    rw [← PHf H a l k.continuous,← integral_add_right_eq_self (fun y=>PH a l (y-NP A)*f y) (NP A)]; /-> ⊢ (∫ (x : Space), PH a l x * f (x + NP A)) ^ 2 = (∫ (x : Space), PH a l (x + NP A - NP A) * f (x + NP A) ∂volume) ^ 2 -/ simp only [add_sub_cancel_right]
lemma lower {n u ψ} (st:(molecule (n+1) u nuclei).IsState ψ) : NR-CT-(n+1:ℕ)*(SE+0.31)-26*∑ k∈range 3,(pn 0 k+3*pn 1 k)≤(molecule (n+1) u nuclei).energy ψ := by
  refine le_trans (le_of_eq ?_) (lowN (fun (p:Fin 13×Fin 4×Fin 3) y=>PH p.2.1 p.2.2 (y-NP p.1)) _ (NR-CT-(n+1:ℕ)*(SE+0.31)) (fun p=>(PHb H _ _).1.comp (by fun_prop)) (fun p=>(PHi H _ _).comp_sub_right _) (UTi H) (fun R=>?_) ?_ (fun f c s=>?_) st)
  --> ⊢ … = NR - CT - ↑(n + 1) * (SE + 0.31) - 2 * ∑ a, ∫ (y : Space), PH a.2.1 (↑a.2.2) (y - NP ↑a.1) ^ 2
  · have e (a k c) : ∫ y,PH a k (y-c)^2=pn (yl a) k := (integral_sub_right_eq_self (fun y=>PH a k y^2) c).trans (PHn H a k)
    simp [e,Fintype.sum_prod_type,Fin.sum_univ_four,Fin.sum_univ_three,yl,sum_range_succ]; /-> ⊢ 26 * (pn 0 0 + 3 * pn 1 0 + (pn 0 1 + 3 * pn 1 1) + (pn 0 2 + 3 * pn 1 2)) = 2 * (13 * pn 0 0 + 13 * pn 0 1 + 13 * pn 0 2 + (13 * pn 1 0 + 13 * pn 1 1 + 13 * pn 1 2) + (13 * pn 1 0 + 13 * pn 1 1 + 13 * pn 1 2) + (13 * pn 1 0 + 13 * pn 1 1 + 13 * pn 1 2)) -/ ring
  --> R : ℝ  ⊢ Integrable (molecule (n + 1) u nuclei).potential (PM (nu R) (n + 1))
  · rw [funext (pote _ _)]
    --> ⊢ Integrable (fun x => (∑ i, ∑ j, 1 / ‖x i - x j‖) / 2 - ∑ i, VN (x i) + NR) (PM (nu R) (n + 1))
    exact (((integrable_finset_sum _ fun i _=>integrable_finset_sum _ fun j _=>by by_cases h:j=i; simp [h]; exact sing2 _ h).div_const 2).sub (integrable_finset_sum _ fun i _=>iev (VNi R) i)).add (integrable_const _)
  --> ⊢ ∀ᵐ (x : Cf (n + 1)), NR - CT - ↑(n + 1) * (SE + 0.31) + ∑ i, (UT (x i) - VN (x i)) ≤ (molecule (n + 1) u nuclei).potential x
  · have : ∀ᵐ x:Cf (n+1),∀ i j,j≠i→x i≠x j := by
      simp only [ae_all_iff]; intro i j h
      --> i j : Fin (n + 1);  h : j ≠ i  ⊢ ∀ᵐ (a : Cf (n + 1)), a i ≠ a j
      have := Measure.addHaar_submodule (volume:Measure (Cf (n+1))) (LinearMap.eqLocus (LinearMap.proj i:Cf (n+1)→ₗ[ℝ]Space) (LinearMap.proj j)) (fun e=>by
        --> e : (LinearMap.proj i).eqLocus (LinearMap.proj j) = ⊤  ⊢ False
        have := Submodule.eq_top_iff'.1 e (Pi.single i (ee 0)); /-> this : Pi.single i (ee 0) ∈ (LinearMap.proj i).eqLocus (LinearMap.proj j) -/ simp [h,ee] at this)
      --> this : volume ↑((LinearMap.proj i).eqLocus (LinearMap.proj j)) = 0
      exact measure_eq_zero_iff_ae_notMem.1 this
    exact this.mono fun x h=>by rw [pote,sum_sub_distrib]; /-> x : Cf (n + 1);  h : ∀ (i j : Fin (n + 1)), j ≠ i → x i ≠ x j  ⊢ NR - CT - ↑(n + 1) * (SE + 0.31) + (∑ x_1, UT (x x_1) - ∑ x_1, VN (x x_1)) ≤ (∑ i, ∑ j, 1 / ‖x i - x j‖) / 2 - ∑ i, VN (x i) + NR -/ linarith only [rep H x h]
  --> f : Space → ℝ;  c : ContDiff ℝ 1 f;  s : HasCompactSupport f
  --> ⊢ 0 ≤ (∫ (y : Space), gr f y + (UT y - VN y) * f y ^ 2) + ∑ a, (∫ (y : Space), PH a.2.1 (↑a.2.2) (y - NP ↑a.1) * f y) ^ 2
  · simpa only [Fintype.sum_prod_type,sum_range] using oneb H c s
end
def pl (c:ℕ→ℝ) (r:ℝ) := ∑ i∈range 33,c i*r^i
@[fun_prop] lemma plc (c) : Continuous (pl c) := by unfold pl; fun_prop
lemma ipw (N) (c:ℕ→ℕ→ℝ) (e:ℕ→ℕ→ℕ) : ∫ r in (0:ℝ)..3.55,∑ i∈range N,∑ j∈range N,c i j*r^e i j=∑ i∈range N,∑ j∈range N,c i j*pw (e i j+1) := by
  rw [intervalIntegral.integral_finset_sum fun _ _=>by iint]; refine req fun i _=>?_
  --> i : ℕ;  x✝ : i < N
  --> ⊢ ∫ (x : ℝ) in 0..3.55, ∑ j ∈ range N, c i j * x ^ e i j = ∑ j ∈ range N, c i j * pw (e i j + 1)
  rw [intervalIntegral.integral_finset_sum fun _ _=>by iint]; /-> ⊢ ∑ i_1 ∈ range N, ∫ (x : ℝ) in 0..3.55, c i i_1 * x ^ e i i_1 = ∑ j ∈ range N, c i j * pw (e i j + 1) -/ simp [pw]
lemma plm (a b k) : ∫ r in (0:ℝ)..3.55,pl a r*pl b r*r^k=∑ i∈range 33,∑ j∈range 33,a i*b j*pw (i+j+k+1) := by
  rw [← ipw]; congr 1; ext r; rw [pl,pl,sum_mul_sum]; simp only [sum_mul]; /-> r : ℝ  ⊢ ∑ x ∈ range 33, ∑ i ∈ range 33, a x * r ^ x * (b i * r ^ i) * r ^ k = ∑ i ∈ range 33, ∑ j ∈ range 33, a i * b j * r ^ (i + j + k) -/ exact req fun _ _=>req fun _ _=>by ring
def ip (l) (a b:ℕ→ℝ) := ∑ i∈range 33,∑ j∈range 33,a i*b j*gm l i j
lemma ipc (l a b) : ip l a b=ip l b a := by rw [ip,sum_comm]; /-> ⊢ ∑ y ∈ range 33, ∑ x ∈ range 33, a x * b y * gm l x y = ip l b a -/ exact req fun i _=>req fun j _=>by rw [gm,gm,add_comm i j]; /-> i : ℕ;  x✝¹ : i < 33;  j : ℕ;  x✝ : j < 33  ⊢ a j * b i * (4 * π / (2 * ↑l + 1) * pw (j + i + (2 * l + 2) + 1)) = b i * a j * (4 * π / (2 * ↑l + 1) * pw (j + i + (2 * l + 2) + 1)) -/ ring
lemma ips (l) (a b c:ℕ→ℝ) (t:ℝ) : ip l (fun k=>a k-t*b k) c=ip l a c-t*ip l b c := by simp only [ip,sub_mul,sum_sub_distrib,mul_sum,mul_assoc]
lemma ipd (l) (a c:ℕ→ℝ) (t:ℝ) : ip l (fun k=>a k/t) c=ip l a c/t := by simp only [ip,div_mul_eq_mul_div,sum_div]
lemma ipn {l a} (h:0< ip l a a) : ip l (fun k=>a k/√(ip l a a)) (fun k=>a k/√(ip l a a))=1 := by rw [ipd,ipc,ipd,div_div,mul_self_sqrt h.le,div_self h.ne']
lemma coo (H:Facts) {m n} (a:m<5) (b:n<5) (e:m/3=n/3) : ip (m/3) (co m) (co n)=if m=n then 1 else 0 := by
  obtain ⟨h0,h1,h2,h3,h4⟩:=H.2.2.2.2.2.2.2.2.2.2.2.2.1
  --> h0 : 0 < n0;  h1 : 0 < n1;  h2 : 0 < n2;  h3 : 0 < n3;  h4 : 0 < n4
  have S (l) (a b c:ℕ→ℝ) (t:ℝ) : ip l c (fun k=>a k-t*b k)=ip l c a-t*ip l c b := by rw [ipc,ips,ipc l a,ipc l b]
  have D (l) (a c:ℕ→ℝ) (t:ℝ) : ip l c (fun k=>a k/t)=ip l c a/t := by rw [ipc,ipd,ipc]
  have d0 : ip 0 q0 q0=1 := ipn (a:=v0 0) h0
  have x1 : ip 0 (v0 1) q0=t10 := D 0 (v0 0) _ _
  have e1 : u1=fun k=>v0 1 k-t10*q0 k := rfl
  have m1 : ip 0 u1 u1=n1 := by rw [e1,ips,S,S,ipc 0 q0 (v0 1),x1,d0,mul_one,sub_self,mul_zero,sub_zero]; /-> ⊢ ip 0 (v0 1) (v0 1) - t10 * t10 = n1 -/ rfl
  have d1 : ip 0 q1 q1=1 := by have := @ipn 0 u1; rw [m1] at this; /-> this : 0 < n1 → (ip 0 (fun k => u1 k / √n1) fun k => u1 k / √n1) = 1 -/ exact this h1
  have o1 : ip 0 q1 q0=0 := by unfold q1; rw [ipd,e1,ips,x1,d0]; /-> ⊢ (t10 - t10 * 1) / √n1 = 0 -/ simp
  have d3 : ip 1 q3 q3=1 := ipn (a:=v0 3) h3
  have x4 : ip 1 (v0 4) q3=t43 := D 1 (v0 3) _ _
  have e4 : u4=fun k=>v0 4 k-t43*q3 k := rfl
  have m4 : ip 1 u4 u4=n4 := by rw [e4,ips,S,S,ipc 1 q3 (v0 4),x4,d3,mul_one,sub_self,mul_zero,sub_zero]; /-> ⊢ ip 1 (v0 4) (v0 4) - t43 * t43 = n4 -/ rfl
  have d4 : ip 1 q4 q4=1 := by have := @ipn 1 u4; rw [m4] at this; /-> this : 0 < n4 → (ip 1 (fun k => u4 k / √n4) fun k => u4 k / √n4) = 1 -/ exact this h4
  have o4 : ip 1 q4 q3=0 := by unfold q4; rw [ipd,e4,ips,x4,d3]; /-> ⊢ (t43 - t43 * 1) / √n4 = 0 -/ simp
  have x2 : ip 0 (v0 2) q0=t20 := D 0 (v0 0) _ _
  have y2 : ip 0 (v0 2) q1=t21 := by unfold q1; rw [D,e1,S,x2]; /-> ⊢ (ip 0 (v0 2) (v0 1) - t10 * t20) / √n1 = t21 -/ rfl
  have e2 : u2=fun k=>v0 2 k-t20*q0 k-t21*q1 k := rfl
  have p2 : ip 0 u2 q0=0 := by rw [e2,ips,ips,d0,o1,x2]; /-> ⊢ t20 - t20 * 1 - t21 * 0 = 0 -/ simp
  have p3 : ip 0 u2 q1=0 := by rw [e2,ips,ips,d1,ipc 0 q0,o1,y2]; /-> ⊢ t21 - t20 * 0 - t21 * 1 = 0 -/ simp
  have m2 : ip 0 u2 u2=n2 := by
    nth_rw 2 [e2]; rw [S,S,p2,p3]; simp only [mul_zero,sub_zero]; rw [ipc,e2,S,S,x2,y2]; /-> ⊢ ip 0 (v0 2) (v0 2) - t20 * t20 - t21 * t21 = n2 -/ rfl
  have d2 : ip 0 q2 q2=1 := by have := @ipn 0 u2; rw [m2] at this; /-> this : 0 < n2 → (ip 0 (fun k => u2 k / √n2) fun k => u2 k / √n2) = 1 -/ exact this h2
  have o2 : ip 0 q2 q0=0 := by unfold q2; /-> ⊢ ip 0 (fun k => u2 k / √n2) q0 = 0 -/ rw [ipd,p2,zero_div]
  have o3 : ip 0 q2 q1=0 := by unfold q2; /-> ⊢ ip 0 (fun k => u2 k / √n2) q1 = 0 -/ rw [ipd,p3,zero_div]
  unfold co
  --> ⊢ (ip (m / 3) (fun k => if m = 0 then q0 k else if m = 1 then q1 k else if m = 2 then q2 k else if m = 3 then q3 k else q4 k) fun k => if n = 0 then q0 k else if n = 1 then q1 k else if n = 2 then q2 k else if n = 3 then q3 k else q4 k) = if m = n then 1 else 0
  interval_cases m <;> interval_cases n <;> first | omega | simp [d0,d1,d2,d3,d4,o1,o2,o3,o4,ipc 0 q0 q1,ipc 0 q0 q2,ipc 0 q1 q2,ipc 1 q3 q4]
lemma coz (n) : pl (co n) 3.55=0 := by
  have z (n) : pl (v0 n) 3.55=0 := by rw [pl,sum_range_succ']; /-> ⊢ ∑ k ∈ range 32, v0 n (k + 1) * 3.55 ^ (k + 1) + v0 n 0 * 3.55 ^ 0 = 0 -/ simp [v0]
  have s {a b} (t:ℝ) (x:pl a 3.55=0) (y:pl b 3.55=0) : pl (fun k=>a k-t*b k) 3.55=0 := by
    unfold pl at *; simp only [sub_mul,sum_sub_distrib,mul_assoc,← mul_sum,x,y]; /-> z : ∀ (n : ℕ), ∑ i ∈ range 33, v0 n i * 3.55 ^ i = 0;  x : ∑ i ∈ range 33, a i * 3.55 ^ i = 0;  y : ∑ i ∈ range 33, b i * 3.55 ^ i = 0  ⊢ 0 - t * 0 = 0 -/ simp
  have d {a} (t:ℝ) (x:pl a 3.55=0) : pl (fun k=>a k/t) 3.55=0 := by
    unfold pl at *; /-> z : ∀ (n : ℕ), ∑ i ∈ range 33, v0 n i * 3.55 ^ i = 0;  s : ∀ {a b : ℕ → ℝ} (t : ℝ), ∑ i ∈ range 33, a i * 3.55 ^ i = 0 → ∑ i ∈ range 33, b i * 3.55 ^ i = 0 → ∑ i ∈ range 33, (fun k => a k - t * b k) i * 3.55 ^ i = 0;  x : ∑ i ∈ range 33, a i * 3.55 ^ i = 0  ⊢ ∑ i ∈ range 33, (fun k => a k / t) i * 3.55 ^ i = 0 -/ simp only [div_mul_eq_mul_div,← sum_div,x,zero_div]
  have z0 : pl q0 3.55=0 := d _ (z 0)
  have z1 : pl q1 3.55=0 := d _ (s _ (z 1) z0)
  have z2 : pl q2 3.55=0 := d _ (s _ (s _ (z 2) z0) z1)
  have z3 : pl q3 3.55=0 := d _ (z 3)
  have z4 : pl q4 3.55=0 := d _ (s _ (z 4) z3)
  unfold co; split_ifs; /-> h✝ : n = 0  ⊢ pl (fun k => q0 k) 3.55 = 0 -/ exacts [z0,z1,z2,z3,z4]
def fp (m n r) := pl (co m) r*pl (co n) r
@[fun_prop] lemma fpc (m n) : Continuous (fp m n) := by unfold fp; /-> ⊢ Continuous fun r => pl (co m) r * pl (co n) r -/ fun_prop
lemma fpe (m n r) : fp m n r=∑ k∈range 65,pr m n k*r^k := by
  rw [fp,pl,pl,sum_mul_sum]; simp only [pr,sum_mul]; rw [sum_comm (s:=range 65)]; refine req fun i a=>?_
  --> i : ℕ;  a : i < 33
  --> ⊢ ∑ j ∈ range 33, co m i * r ^ i * (co n j * r ^ j) = ∑ x ∈ range 65, ∑ i_1 ∈ range 33, (if i + i_1 = x then co m i * co n i_1 else 0) * r ^ x
  rw [sum_comm]; refine req fun j b=>?_
  --> j : ℕ;  b : j < 33
  --> ⊢ co m i * r ^ i * (co n j * r ^ j) = ∑ x ∈ range 65, (if i + j = x then co m i * co n j else 0) * r ^ x
  simp [show i+j<65 by omega]; /-> ⊢ co m i * r ^ i * (co n j * r ^ j) = co m i * co n j * r ^ (i + j) -/ ring
lemma J2e (a b m n k l) : ∫ r in (0:ℝ)..3.55,fp a b r*r^k*∫ s in 0..r,fp m n s*s^l=J2 a b m n k l := by
  rw [J2,← ipw]; congr 1; ext r; simp only [fpe,sum_mul]; refine req fun i _=>?_
  --> r : ℝ;  i : ℕ;  x✝ : i < 65
  --> ⊢ pr a b i * r ^ i * r ^ k * ∫ (s : ℝ) in 0..r, ∑ i ∈ range 65, pr m n i * s ^ i * s ^ l = ∑ j ∈ range 65, pr a b i * (pr m n j / ↑(j + l + 1)) * r ^ (i + j + (k + l + 1))
  rw [intervalIntegral.integral_finset_sum fun _ _=>by iint,mul_sum]; refine req fun j _=>?_
  --> j : ℕ;  x✝ : j < 65  ⊢ pr a b i * r ^ i * r ^ k * ∫ (x : ℝ) in 0..r, pr m n j * x ^ j * x ^ l = …
  simp only [mul_assoc,← pow_add,intervalIntegral.integral_const_mul,integral_pow,zero_pow (Nat.succ_ne_zero _)]; push_cast; /-> ⊢ pr a b i * (r ^ (i + k) * (pr m n j * ((r ^ (j + l + 1) - 0) / (↑j + ↑l + 1)))) = pr a b i * (pr m n j / (↑j + ↑l + 1) * r ^ (i + j + (k + l + 1))) -/ ring
def kk (L:ℕ) (r s:ℝ) := if L=0 then 1/r else if L=1 then s^2/(3*r) else r*s^2/3+2/15*s^4/r
lemma newt {G:ℝ→ℝ} (c:Continuous G) {L} (hL:L<3) {R} {x:Space} (a:0≤R) (b:R≤‖x‖) : ∫ y in Bl R,1/‖y-x‖*(G ‖y‖*⟪x,y⟫^L)=∫ s in 0..R,4*π*s^2*G s*kk L ‖x‖ s := by
  refine polar a (IntegrableOn.mul_continuousOn_of_subset (sing1 R x) (Continuous.continuousOn (by fun_prop)) measurableSet_ball (isCompact_closedBall _ _) Metric.ball_subset_closedBall) _ fun s p q=>?_
  --> s : ℝ;  p : 0 < s;  q : s < R
  --> ⊢ s ^ 2 * ∫ (w : ↑Sp), 1 / ‖s • ↑w - x‖ * (G ‖s • ↑w‖ * ⟪x, s • ↑w⟫ ^ L) ∂sg = 4 * π * s ^ 2 * G s * kk L ‖x‖ s
  have r : 0<‖x‖ := by linarith
  have t : 0<‖x‖-s := by linarith
  let k (d:ℝ) := G s*((‖x‖^2+s^2-d^2)/2)^L/d
  have e (w:Sp) : 1/‖s • w.1-x‖*(G ‖s • w.1‖*⟪x,s • w.1⟫^L)=k ‖x-s • w.1‖ := by
    simp only [k]; rw [norm_sub_sq_real,spr _ p.le,norm_sub_rev]; /-> ⊢ 1 / ‖x - s • ↑w‖ * (G s * ⟪x, s • ↑w⟫ ^ L) = G s * ((‖x‖ ^ 2 + s ^ 2 - (‖x‖ ^ 2 - 2 * ⟪x, s • ↑w⟫ + s ^ 2)) / 2) ^ L / ‖x - s • ↑w‖ -/ ring
  simp only [e]
  --> ⊢ s ^ 2 * ∫ (w : ↑Sp), k ‖x - s • ↑w‖ ∂sg = 4 * π * s ^ 2 * G s * kk L ‖x‖ s
  rw [arch x r p k (ContinuousOn.div (by fun_prop) (by fun_prop) fun d h=>((abs_pos.2 t.ne').trans_le h).ne'),abs_of_pos t,intervalIntegral.integral_congr (g:=fun d=>G s*((‖x‖^2+s^2-d^2)/2)^L) (fun d h=>by
    --> d : ℝ;  h : d ∈ Set.uIcc (‖x‖ - s) (‖x‖ + s)
    --> ⊢ d * k d = (fun d => G s * ((‖x‖ ^ 2 + s ^ 2 - d ^ 2) / 2) ^ L) d
    rw [Set.uIcc_of_le (by linarith)] at h; exact mul_div_cancel₀ _ (t.trans_le h.1).ne'),intervalIntegral.integral_const_mul]
  --> ⊢ s ^ 2 * (2 * π / (‖x‖ * s) * (G s * ∫ (x_1 : ℝ) in ‖x‖ - s..‖x‖ + s, ((‖x‖ ^ 2 + s ^ 2 - x_1 ^ 2) / 2) ^ L)) = 4 * π * s ^ 2 * G s * kk L ‖x‖ s
  interval_cases L
  --> hL : 0 < 3;  e : ∀ (w : ↑Sp), 1 / ‖s • ↑w - x‖ * (G ‖s • ↑w‖ * ⟪x, s • ↑w⟫ ^ 0) = k ‖x - s • ↑w‖
  --> ⊢ s ^ 2 * (2 * π / (‖x‖ * s) * (G s * ∫ (x_1 : ℝ) in ‖x‖ - s..‖x‖ + s, ((‖x‖ ^ 2 + s ^ 2 - x_1 ^ 2) / 2) ^ 0)) = 4 * π * s ^ 2 * G s * kk 0 ‖x‖ s
  · simp [kk]; field_simp; /-> ⊢ 2 * G s * (1 + 1) = G s * 4 -/ ring
  --> hL : 1 < 3;  e : ∀ (w : ↑Sp), 1 / ‖s • ↑w - x‖ * (G ‖s • ↑w‖ * ⟪x, s • ↑w⟫ ^ 1) = k ‖x - s • ↑w‖
  --> ⊢ s ^ 2 * (2 * π / (‖x‖ * s) * (G s * ∫ (x_1 : ℝ) in ‖x‖ - s..‖x‖ + s, ((‖x‖ ^ 2 + s ^ 2 - x_1 ^ 2) / 2) ^ 1)) = 4 * π * s ^ 2 * G s * kk 1 ‖x‖ s
  · simp only [pow_one]; ilin; simp [kk]; field_simp; /-> ⊢ G s * (s * (1 + 1) * (‖x‖ ^ 2 + s ^ 2) * (2 + 1) - ((‖x‖ + s) ^ 3 - (‖x‖ - s) ^ 3)) * 3 = s ^ 3 * G s * (2 + 1) * 4 -/ ring
  --> hL : 2 < 3;  e : ∀ (w : ↑Sp), 1 / ‖s • ↑w - x‖ * (G ‖s • ↑w‖ * ⟪x, s • ↑w⟫ ^ 2) = k ‖x - s • ↑w‖
  --> ⊢ s ^ 2 * (2 * π / (‖x‖ * s) * (G s * ∫ (x_1 : ℝ) in ‖x‖ - s..‖x‖ + s, ((‖x‖ ^ 2 + s ^ 2 - x_1 ^ 2) / 2) ^ 2)) = 4 * π * s ^ 2 * G s * kk 2 ‖x‖ s
  · simp only [div_pow,sub_sq,← pow_mul]; ilin; simp [kk]; field_simp; /-> ⊢ G s * ((‖x‖ ^ 2 + s ^ 2) * (s * (1 + 1) * (‖x‖ ^ 2 + s ^ 2) * (2 + 1) - 2 * ((‖x‖ + s) ^ 3 - (‖x‖ - s) ^ 3)) * (4 + 1) + (2 + 1) * ((‖x‖ + s) ^ 5 - (‖x‖ - s) ^ 5)) * 3 * 15 = s ^ 3 * 2 * G s * (2 + 1) * 4 * (4 + 1) * (‖x‖ ^ 2 * 15 + s ^ 2 * 2 * 3) -/ ring
lemma newt0 {G:ℝ→ℝ} (c:Continuous G) {x:Space} (b:3.55≤‖x‖) : ∫ y in Bl 3.55,1/‖y-x‖*G ‖y‖=1/‖x‖*∫ y in Bl 3.55,G ‖y‖ := by
  have := newt c (L:=0) (by omega) (by norm_num) b
  --> this : ∫ (y : Space) in Bl 3.55, 1 / ‖y - x‖ * (G ‖y‖ * ⟪x, y⟫ ^ 0) = ∫ (s : ℝ) in 0..3.55, 4 * π * s ^ 2 * G s * kk 0 ‖x‖ s
  simp only [pow_zero,mul_one] at this
  --> this : ∫ (y : Space) in Bl 3.55, 1 / ‖y - x‖ * G ‖y‖ = ∫ (s : ℝ) in 0..3.55, 4 * π * s ^ 2 * G s * kk 0 ‖x‖ s
  rw [this,polar (by norm_num) (by bint) (fun r=>r^2*(4*π*G r)) (fun r p _=>by simp [spr _ p.le]),← intervalIntegral.integral_const_mul]; congr 1; ext r
  --> r : ℝ  ⊢ 4 * π * r ^ 2 * G r * kk 0 ‖x‖ r = 1 / ‖x‖ * (r ^ 2 * (4 * π * G r))
  simp [kk]; /-> ⊢ 4 * π * r ^ 2 * G r * ‖x‖⁻¹ = ‖x‖⁻¹ * (r ^ 2 * (4 * π * G r)) -/ ring
def hw (p:Space×Space) := if ‖p.1‖<‖p.2‖ then 1/‖p.1-p.2‖ else 0
lemma hwi {K:Space×Space→ℝ} (c:Continuous K) : Integrable (fun p=>hw p*K p) ((nu 3.55).prod (nu 3.55)) := by
  have : Integrable hw ((nu 3.55).prod (nu 3.55)) := (sing (nu 3.55) 3.55 measurable_id).indicator (s:={p:Space×Space|‖p.1‖<‖p.2‖}) (measurableSet_lt (by fun_prop) (by fun_prop))
  rw [Measure.prod_restrict,ball_prod_same] at this ⊢
  --> this : Integrable hw ((volume.prod volume).restrict (Metric.ball (0, 0) 3.55))
  --> ⊢ Integrable (fun p => hw p * K p) ((volume.prod volume).restrict (Metric.ball (0, 0) 3.55))
  exact IntegrableOn.mul_continuousOn_of_subset this c.continuousOn measurableSet_ball (isCompact_closedBall _ _) Metric.ball_subset_closedBall
def HH (K:Space×Space→ℝ) := ∫ p,hw p*K p ∂(nu 3.55).prod (nu 3.55)
lemma HHs {ι} (s:Finset ι) (K:ι→ι→Space×Space→ℝ) (c:∀ i j,Continuous (K i j)) : ∑ i∈s,∑ j∈s,HH (K i j)=HH fun p=>∑ i∈s,∑ j∈s,K i j p := by
  simp only [HH,mul_sum]; /-> ⊢ ∑ i ∈ s, ∑ j ∈ s, ∫ (p : Space × Space), hw p * K i j p ∂(nu 3.55).prod (nu 3.55) = ∫ (p : Space × Space), ∑ x ∈ s, ∑ i ∈ s, hw p * K x i p ∂(nu 3.55).prod (nu 3.55) -/ rw [iss _ _ fun i _ j _=>hwi (c i j)]
lemma CDH {f:Space→ℝ} (c:Continuous f) : CD 3.55 f f=2*HH fun p=>f p.1*f p.2 := by
  have i := hwi (K:=fun p=>f p.1*f p.2) (by fun_prop)
  --> i : Integrable (fun p => hw p * (f p.1 * f p.2)) ((nu 3.55).prod (nu 3.55))
  have n : ∀ᵐ p ∂(nu 3.55).prod (nu 3.55),‖p.2‖≠‖p.1‖ := (Measure.ae_prod_iff_ae_ae (measurableSet_eq_fun (by fun_prop) (by fun_prop)).compl).2 (.of_forall fun x=>ae_restrict_of_ae (by simpa using measure_eq_zero_iff_ae_notMem.1 (Measure.addHaar_sphere volume (0:Space) ‖x‖)))
  have e : (fun p=>hw p*(f p.1*f p.2))+(fun p=>hw p*(f p.1*f p.2))∘Prod.swap=ᵐ[(nu 3.55).prod (nu 3.55)] fun p=>1/‖p.1-p.2‖*f p.1*f p.2 := n.mono fun p h=>by
    --> p : Space × Space;  h : ‖p.2‖ ≠ ‖p.1‖
    --> ⊢ ((fun p => hw p * (f p.1 * f p.2)) + (fun p => hw p * (f p.1 * f p.2)) ∘ Prod.swap) p = (fun p => 1 / ‖p.1 - p.2‖ * f p.1 * f p.2) p
    rcases h.lt_or_gt with h|h <;> simp [hw,h,h.not_gt,norm_sub_rev p.2] <;> ring
  have a := integral_congr_ae e
  --> a : ∫ (a : Space × Space), ((fun p => hw p * (f p.1 * f p.2)) + (fun p => hw p * (f p.1 * f p.2)) ∘ Prod.swap) a ∂(nu 3.55).prod (nu 3.55) = ∫ (a : Space × Space), 1 / ‖a.1 - a.2‖ * f a.1 * f a.2 ∂(nu 3.55).prod (nu 3.55)
  rw [integral_add' i i.swap,integral_prod_symm _ ((i.add i.swap).congr e)] at a
  --> a : ∫ (a : Space × Space), hw a * (f a.1 * f a.2) ∂(nu 3.55).prod (nu 3.55) + ∫ (a : Space × Space), ((fun p => hw p * (f p.1 * f p.2)) ∘ Prod.swap) a ∂(nu 3.55).prod (nu 3.55) = ∫ (y : Space), ∫ (x : Space), 1 / ‖(x, y).1 - (x, y).2‖ * f (x, y).1 * f (x, y).2 ∂nu 3.55 ∂nu 3.55
  have b := integral_prod_swap (μ:=nu 3.55) (ν:=nu 3.55) fun p=>hw p*(f p.1*f p.2)
  --> b : ∫ (z : Space × Space), hw z.swap * (f z.swap.1 * f z.swap.2) ∂(nu 3.55).prod (nu 3.55) = ∫ (z : Space × Space), hw z * (f z.1 * f z.2) ∂(nu 3.55).prod (nu 3.55)
  simp only [integral_mul_const,Function.comp_apply] at a
  --> a : … + ∫ (a : Space × Space), hw a.swap * (f a.swap.1 * f a.swap.2) ∂(nu 3.55).prod (nu 3.55) = ∫ (y : Space), (∫ (a : Space), 1 / ‖a - y‖ * f a ∂nu 3.55) * f y ∂nu 3.55
  rw [CD,← a,b,HH,two_mul]
lemma HHr {F G:ℝ→ℝ} (cF:Continuous F) (cG:Continuous G) {L} (hL:L<3) (a b m n k l) (α β:ℝ)
    (e:∀ r s,0< r→ r^2*s^2*F r*G s*kk L r s=fp a b r*fp m n s*(α*r^k*s^l+β*r*s^6)) :
    HH (fun p=>G ‖p.1‖*F ‖p.2‖*⟪p.2,p.1⟫^L)=16*π^2*(α*J2 a b m n k l+β*J2 a b m n 1 6) := by
  let E (r) := 4*π*(α*(fp a b r*r^k*∫ s in 0..r,fp m n s*s^l)+β*(fp a b r*r^1*∫ s in 0..r,fp m n s*s^6))
  have c (l:ℕ) : Continuous fun r=>∫ s in 0..r,fp m n s*s^l := continuous_iff_continuousAt.2 fun r=>(ftc (by fun_prop) r).continuousAt
  have i := hwi (K:=fun p=>G ‖p.1‖*F ‖p.2‖*⟪p.2,p.1⟫^L) (by fun_prop)
  --> i : Integrable (fun p => hw p * (G ‖p.1‖ * F ‖p.2‖ * ⟪p.2, p.1⟫ ^ L)) ((nu 3.55).prod (nu 3.55))
  rw [HH,integral_prod_symm _ i,polar (by norm_num) i.integral_prod_right (fun r=>4*π*E r)]
  --> ⊢ ∫ (r : ℝ) in 0..3.55, 4 * π * E r = 16 * π ^ 2 * (α * J2 a b m n k l + β * J2 a b m n 1 6)
  · simp only [E]; ilin; rw [J2e,J2e]; /-> ⊢ 4 * π * (4 * π * …) = 16 * π ^ 2 * (α * J2 a b m n k l + β * J2 a b m n 1 6) -/ ring
  --> ⊢ ∀ (r : ℝ), 0 < r → r < 3.55 → r ^ 2 * ∫ (w : ↑Sp), ∫ (x : Space), hw (x, r • ↑w) * (G ‖(x, r • ↑w).1‖ * F ‖(x, r • ↑w).2‖ * ⟪(x, r • ↑w).2, (x, r • ↑w).1⟫ ^ L) ∂nu 3.55 ∂sg = 4 * π * E r
  intro r p q
  --> r : ℝ;  p : 0 < r;  q : r < 3.55
  rw [← integral_const_mul,show 4*π*E r=∫ _,E r ∂sg by simp]; congr 1; ext w
  --> w : ↑Sp  ⊢ r ^ 2 * … = E r
  have z := spr w p.le; generalize r • w.1=x at z
  --> x : Space;  z : ‖x‖ = r
  --> ⊢ r ^ 2 * ∫ (x_1 : Space), hw (x_1, x) * (G ‖(x_1, x).1‖ * F ‖(x_1, x).2‖ * ⟪(x_1, x).2, (x_1, x).1⟫ ^ L) ∂nu 3.55 = E r
  have u (y) : hw (y,x)*(G ‖y‖*F ‖x‖*⟪x,y⟫^L)=(Bl r).indicator (fun y=>1/‖y-x‖*(G ‖y‖*F r*⟪x,y⟫^L)) y := by simp [hw,Set.indicator,z]
  simp only [u]
  --> ⊢ r ^ 2 * ∫ (x_1 : Space), (Bl r).indicator (fun y => 1 / ‖y - x‖ * (G ‖y‖ * F r * ⟪x, y⟫ ^ L)) x_1 ∂nu 3.55 = E r
  rw [setIntegral_indicator measurableSet_ball,Set.inter_eq_right.2 (Metric.ball_subset_ball q.le),newt (G:=fun s=>G s*F r) (by fun_prop) hL p.le z.ge,z]
  --> ⊢ r ^ 2 * ∫ (s : ℝ) in 0..r, 4 * π * s ^ 2 * (G s * F r) * kk L r s = E r
  simp only [E,mul_add,← intervalIntegral.integral_const_mul]; rw [← intervalIntegral.integral_add (by iint) (by iint)]
  --> ⊢ ∫ (x : ℝ) in 0..r, r ^ 2 * (4 * π * x ^ 2 * (G x * F r) * kk L r x) = ∫ (x : ℝ) in 0..r, 4 * π * (α * (fp a b r * r ^ k * (fp m n x * x ^ l))) + 4 * π * (β * (fp a b r * r ^ 1 * (fp m n x * x ^ 6)))
  congr 1; ext s; /-> s : ℝ  ⊢ r ^ 2 * (4 * π * s ^ 2 * (G s * F r) * kk L r s) = 4 * π * (α * (fp a b r * r ^ k * (fp m n s * s ^ l))) + 4 * π * (β * (fp a b r * r ^ 1 * (fp m n s * s ^ 6))) -/ linear_combination 4*π*e r s p
def sn : Fin 9→ℕ := ![0,1,2,3,3,3,4,4,4]
def oa : Fin 9→ℝ := ![1,1,1,0,0,0,0,0,0]
def oe : Fin 9→Space := ![0,0,0,ee 0,ee 1,ee 2,ee 0,ee 1,ee 2]
def oy (a) (x:Space) := oa a+⟪oe a,x⟫
def ob (a) (x:Space) := pl (co (sn a)) ‖x‖*oy a x
def od (a k) (x:Space) := deriv (pl (co (sn a))) ‖x‖*oy a x*(x k/‖x‖)+pl (co (sn a)) ‖x‖*oe a k
@[fun_prop] lemma oyc (a) : Continuous (oy a) := by unfold oy; /-> ⊢ Continuous fun x => oa a + ⟪oe a, x⟫ -/ fun_prop
@[fun_prop] lemma obc (a) : Continuous (ob a) := by unfold ob; /-> ⊢ Continuous fun x => pl (co (sn a)) ‖x‖ * oy a x -/ fun_prop
lemma gam (x y) : ∑ a,ob a y*ob a x=∑ n∈range 5,pl (co n) ‖y‖*pl (co n) ‖x‖*⟪x,y⟫^(n/3) := by
  simp [Fin.sum_univ_succ,sum_range_succ,ob,oy,oa,oe,sn,inn]; ring
def rho (r:ℝ) := ∑ n∈range 5,fp n n r*r^(2*(n/3))
@[fun_prop] lemma rhoc : Continuous rho := by unfold rho; fun_prop
lemma rhoe (x) : ∑ a,ob a x*ob a x=rho ‖x‖ := by simp only [gam,rho,fp,real_inner_self_eq_norm_sq,pow_mul]
lemma obo (H:Facts) (a b) : ∫ x in Bl 3.55,ob a x*ob b x=if a=b then 1 else 0 := by
  let P (a b:Fin 9) := sn a/3=sn b/3 ∧ (a.1<3 ∨ a.1%3=b.1%3)
  have y (r:ℝ) : ∫ w,oy a (r • w.1)*oy b (r • w.1) ∂sg=if P a b then 4*π/(2*(sn a/3:ℕ)+1)*r^(2*(sn a/3)) else 0 := by
    fin_cases a <;> fin_cases b <;> simp [P,oy,oa,oe,sn,inn,mul_mul_mul_comm r _ r,integral_const_mul,ix1,ix2] <;> ring
  have d : ∀ a b,a=b↔P a b∧sn a=sn b := by decide
  have l : ∀ a,sn a<5 := by decide
  rw [polar (by norm_num) (by bint) (fun r=>(if P a b then 4*π/(2*(sn a/3:ℕ)+1) else 0)*(pl (co (sn a)) r*pl (co (sn b)) r*r^(2*(sn a/3)+2))) (by
    --> ⊢ ∀ (r : ℝ), 0 < r → r < 3.55 → r ^ 2 * ∫ (w : ↑Sp), ob a (r • ↑w) * ob b (r • ↑w) ∂sg = (if P a b then 4 * π / (2 * ↑(sn a / 3) + 1) else 0) * (pl (co (sn a)) r * pl (co (sn b)) r * r ^ (2 * (sn a / 3) + 2))
    intro r p _; simp only [ob,spr _ p.le,mul_mul_mul_comm _ (oy a _),integral_const_mul,y]; split_ifs <;> ring),intervalIntegral.integral_const_mul,plm]
  --> ⊢ (if P a b then 4 * π / (2 * ↑(sn a / 3) + 1) else 0) * ∑ i ∈ range 33, ∑ j ∈ range 33, co (sn a) i * co (sn b) j * pw (i + j + (2 * (sn a / 3) + 2) + 1) = if a = b then 1 else 0
  by_cases h:P a b
  --> h : P a b
  · simp only [d a b,eq_true h,true_and,if_true]; rw [← coo H (l a) (l b) h.1]; simp only [ip,gm,mul_sum]; /-> ⊢ ∑ x ∈ range 33, ∑ i ∈ range 33, 4 * π / (2 * ↑(sn a / 3) + 1) * (co (sn a) x * co (sn b) i * pw (x + i + (2 * (sn a / 3) + 2) + 1)) = ∑ i ∈ range 33, ∑ j ∈ range 33, co (sn a) i * co (sn b) j * (4 * π / (2 * ↑(sn a / 3) + 1) * …) -/ exact req fun _ _=>req fun _ _=>by ring
  --> h : ¬P a b
  · rw [if_neg h,if_neg fun e=>h ((d a b).1 e).1,zero_mul]
lemma rho9 (H:Facts) : ∫ x in Bl 3.55,rho ‖x‖=9 := by simp only [← rhoe]; rw [integral_finset_sum _ fun _ _=>by bint]; /-> ⊢ ∑ i, ∫ (a : Space) in Bl 3.55, ob i a * ob i a = 9 -/ simp [obo H]
lemma EJe : CD 3.55 (fun x=>rho ‖x‖) (fun x=>rho ‖x‖)=2*(16*π^2*∑ m∈range 5,∑ n∈range 5,EJ m n) := by
  rw [CDH (by fun_prop)]; congr 1
  --> ⊢ (HH fun p => rho ‖p.1‖ * rho ‖p.2‖) = 16 * π ^ 2 * ∑ m ∈ range 5, ∑ n ∈ range 5, EJ m n
  have e (m n) := HHr (F:=fun r=>fp m m r*r^(2*(m/3))) (G:=fun r=>fp n n r*r^(2*(n/3))) (by fun_prop) (by fun_prop) (L:=0) (by omega) m m n n (2*(m/3)+1) (2*(n/3)+2) 1 0 (by intro r s p; simp only [kk,if_true]; field_simp; /-> m n : ℕ;  r s : ℝ;  p : 0 < r  ⊢ r * s ^ 2 * fp m m r * r ^ (2 * (m / 3)) * fp n n s * s ^ (2 * (n / 3)) = fp m m r * fp n n s * (r ^ (2 * (m / 3) + 1) * s ^ (2 * (n / 3) + 2) + r * s ^ 6 * 0) -/ ring)
  --> e : ∀ (m n : ℕ), (HH fun p => fp n n ‖p.1‖ * ‖p.1‖ ^ (2 * (n / 3)) * (fp m m ‖p.2‖ * ‖p.2‖ ^ (2 * (m / 3))) * ⟪p.2, p.1⟫ ^ 0) = 16 * π ^ 2 * (1 * J2 m m n n (2 * (m / 3) + 1) (2 * (n / 3) + 2) + 0 * J2 m m n n 1 6)
  simp only [one_mul,zero_mul,add_zero,pow_zero,mul_one] at e
  --> e : ∀ (m n : ℕ), (HH fun p => …) = 16 * π ^ 2 * …
  simp only [mul_sum,EJ,← e]; rw [HHs _ _ (by fun_prop)]; /-> ⊢ (HH fun p => rho ‖p.1‖ * rho ‖p.2‖) = HH fun p => ∑ i ∈ range 5, ∑ j ∈ range 5, fp j j ‖p.1‖ * ‖p.1‖ ^ (2 * (j / 3)) * (fp i i ‖p.2‖ * ‖p.2‖ ^ (2 * (i / 3))) -/ simp only [rho,← sum_mul,← mul_sum]
lemma EXe : ∑ a,∑ b,CD 3.55 (fun x=>ob a x*ob b x) (fun x=>ob a x*ob b x)=2*(16*π^2*∑ m∈range 5,∑ n∈range 5,EX m n) := by
  have c (a b) := CDH (f:=fun x=>ob a x*ob b x) (by fun_prop)
  --> c : ∀ (a b : Fin 9), (CD 3.55 (fun x => ob a x * ob b x) fun x => ob a x * ob b x) = 2 * HH fun p => ob a p.1 * ob b p.1 * (ob a p.2 * ob b p.2)
  simp only [c,← mul_sum]; congr 1
  --> ⊢ (∑ i, ∑ i_1, HH fun p => ob i p.1 * ob i_1 p.1 * (ob i p.2 * ob i_1 p.2)) = 16 * π ^ 2 * …
  trans ∑ m∈range 5,∑ n∈range 5,HH fun p=>fp m n ‖p.1‖*fp m n ‖p.2‖*⟪p.2,p.1⟫^(m/3+n/3)
  --> ⊢ … = ∑ m ∈ range 5, ∑ n ∈ range 5, HH fun p => fp m n ‖p.1‖ * fp m n ‖p.2‖ * ⟪p.2, p.1⟫ ^ (m / 3 + n / 3)
  · rw [HHs _ _ (by fun_prop),HHs _ _ (by fun_prop)]; congr 1; ext p
    --> p : Space × Space
    --> ⊢ ∑ i, ∑ j, ob i p.1 * ob j p.1 * (ob i p.2 * ob j p.2) = ∑ i ∈ range 5, ∑ j ∈ range 5, fp i j ‖p.1‖ * fp i j ‖p.2‖ * ⟪p.2, p.1⟫ ^ (i / 3 + j / 3)
    have := congrArg (fun t=>t*t) (gam p.2 p.1)
    --> this : (∑ a, ob a p.1 * ob a p.2) * ∑ a, ob a p.1 * ob a p.2 = (∑ n ∈ range 5, pl (co n) ‖p.1‖ * pl (co n) ‖p.2‖ * ⟪p.2, p.1⟫ ^ (n / 3)) * ∑ n ∈ range 5, pl (co n) ‖p.1‖ * pl (co n) ‖p.2‖ * ⟪p.2, p.1⟫ ^ (n / 3)
    simp only [sum_mul_sum] at this
    --> this : ∑ i, ∑ j, ob i p.1 * ob i p.2 * (ob j p.1 * ob j p.2) = ∑ i ∈ range 5, ∑ j ∈ range 5, pl (co i) ‖p.1‖ * pl (co i) ‖p.2‖ * ⟪p.2, p.1⟫ ^ (i / 3) * (pl (co j) ‖p.1‖ * pl (co j) ‖p.2‖ * ⟪p.2, p.1⟫ ^ (j / 3))
    refine Eq.trans ?_ (this.trans ?_) <;> refine sum_congr rfl fun _ _=>sum_congr rfl fun _ _=>?_
    --> x✝³ : Fin 9;  x✝² : x✝³ ∈ univ;  x✝¹ : Fin 9;  x✝ : x✝¹ ∈ univ
    --> ⊢ ob x✝³ p.1 * ob x✝¹ p.1 * (ob x✝³ p.2 * ob x✝¹ p.2) = ob x✝³ p.1 * ob x✝³ p.2 * (ob x✝¹ p.1 * ob x✝¹ p.2)
    · ring
    --> x✝³ : ℕ;  x✝² : x✝³ ∈ range 5;  x✝¹ : ℕ;  x✝ : x✝¹ ∈ range 5
    --> ⊢ pl (co x✝³) ‖p.1‖ * pl (co x✝³) ‖p.2‖ * ⟪p.2, p.1⟫ ^ (x✝³ / 3) * (pl (co x✝¹) ‖p.1‖ * pl (co x✝¹) ‖p.2‖ * ⟪p.2, p.1⟫ ^ (x✝¹ / 3)) = fp x✝³ x✝¹ ‖p.1‖ * fp x✝³ x✝¹ ‖p.2‖ * ⟪p.2, p.1⟫ ^ (x✝³ / 3 + x✝¹ / 3)
    · unfold fp; /-> ⊢ … = pl (co x✝³) ‖p.1‖ * pl (co x✝¹) ‖p.1‖ * (pl (co x✝³) ‖p.2‖ * pl (co x✝¹) ‖p.2‖) * ⟪p.2, p.1⟫ ^ (x✝³ / 3 + x✝¹ / 3) -/ ring
  --> ⊢ (∑ m ∈ range 5, ∑ n ∈ range 5, HH fun p => fp m n ‖p.1‖ * fp m n ‖p.2‖ * ⟪p.2, p.1⟫ ^ (m / 3 + n / 3)) = …
  simp only [mul_sum]; refine req fun m a=>req fun n b=>?_
  --> m : ℕ;  a : m < 5;  n : ℕ;  b : n < 5
  --> ⊢ (HH fun p => fp m n ‖p.1‖ * fp m n ‖p.2‖ * ⟪p.2, p.1⟫ ^ (m / 3 + n / 3)) = 16 * π ^ 2 * EX m n
  have h := HHr (fpc m n) (fpc m n) (L:=m/3+n/3) (by omega) m n m n
  --> h : ∀ (k l : ℕ) (α β : ℝ), (∀ (r s : ℝ), 0 < r → r ^ 2 * s ^ 2 * fp m n r * fp m n s * kk (m / 3 + n / 3) r s = fp m n r * fp m n s * (α * r ^ k * s ^ l + β * r * s ^ 6)) → (HH fun p => fp m n ‖p.1‖ * fp m n ‖p.2‖ * ⟪p.2, p.1⟫ ^ (m / 3 + n / 3)) = 16 * π ^ 2 * (α * J2 m n m n k l + β * J2 m n m n 1 6)
  unfold EX; split_ifs with u v
  --> u : m / 3 + n / 3 = 0
  --> ⊢ (HH fun p => fp m n ‖p.1‖ * fp m n ‖p.2‖ * ⟪p.2, p.1⟫ ^ (m / 3 + n / 3)) = 16 * π ^ 2 * J2 m n m n 1 2
  · rw [h 1 2 1 0 (by intro r s p; rw [kk,if_pos u]; field_simp; ring)]; /-> ⊢ 16 * π ^ 2 * (1 * J2 m n m n 1 2 + 0 * J2 m n m n 1 6) = 16 * π ^ 2 * J2 m n m n 1 2 -/ ring
  --> u : ¬m / 3 + n / 3 = 0;  v : m / 3 + n / 3 = 1
  --> ⊢ (HH fun p => fp m n ‖p.1‖ * fp m n ‖p.2‖ * ⟪p.2, p.1⟫ ^ (m / 3 + n / 3)) = 16 * π ^ 2 * (J2 m n m n 1 4 / 3)
  · rw [h 1 4 (1/3) 0 (by intro r s p; rw [kk,if_neg u,if_pos v]; field_simp; ring)]; /-> ⊢ 16 * π ^ 2 * (1 / 3 * J2 m n m n 1 4 + 0 * J2 m n m n 1 6) = 16 * π ^ 2 * (J2 m n m n 1 4 / 3) -/ ring
  --> u : ¬m / 3 + n / 3 = 0;  v : ¬m / 3 + n / 3 = 1
  --> ⊢ … = 16 * π ^ 2 * (J2 m n m n 3 4 / 3 + 2 / 15 * J2 m n m n 1 6)
  · rw [h 3 4 (1/3) (2/15) (by intro r s p; rw [kk,if_neg u,if_neg v]; field_simp)]; /-> ⊢ 16 * π ^ 2 * (1 / 3 * J2 m n m n 3 4 + 2 / 15 * J2 m n m n 1 6) = … -/ ring
lemma EVe : ∫ x in Bl 3.55,1/‖x‖*rho ‖x‖=4*π*∑ n∈range 5,EV n := by
  have i := IntegrableOn.mul_continuousOn_of_subset (sing1 3.55 0) (g':=fun y=>rho ‖y‖) (Continuous.continuousOn (by fun_prop)) measurableSet_ball (isCompact_closedBall _ _) Metric.ball_subset_closedBall
  --> i : IntegrableOn (fun x => 1 / ‖x - 0‖ * rho ‖x‖) (Bl 3.55) volume
  simp only [sub_zero] at i
  --> i : IntegrableOn (fun x => 1 / ‖x‖ * rho ‖x‖) (Bl 3.55) volume
  simp only [EV,← plm]; rw [← intervalIntegral.integral_finset_sum fun _ _=>by iint,← intervalIntegral.integral_const_mul]
  --> ⊢ … = ∫ (x : ℝ) in 0..3.55, 4 * π * ∑ i ∈ range 5, pl (co i) x * pl (co i) x * x ^ (2 * (i / 3) + 1)
  refine polar (by norm_num) i _ fun r p _=>?_
  --> r : ℝ;  p : 0 < r;  x✝ : r < 3.55
  --> ⊢ r ^ 2 * ∫ (w : ↑Sp), 1 / ‖r • ↑w‖ * rho ‖r • ↑w‖ ∂sg = 4 * π * ∑ i ∈ range 5, pl (co i) r * pl (co i) r * r ^ (2 * (i / 3) + 1)
  simp only [spr _ p.le,integral_const,sgu,smul_eq_mul]; simp only [rho,fp,mul_sum]; /-> ⊢ ∑ i ∈ range 5, r ^ 2 * (4 * π * (1 / r * (pl (co i) r * pl (co i) r * r ^ (2 * (i / 3))))) = ∑ i ∈ range 5, 4 * π * (pl (co i) r * pl (co i) r * r ^ (2 * (i / 3) + 1)) -/ exact req fun _ _=>by field_simp; /-> x✝¹ : ℕ;  x✝ : x✝¹ < 5  ⊢ r * pl (co x✝¹) r ^ 2 * r ^ (2 * (x✝¹ / 3)) = pl (co x✝¹) r ^ 2 * r ^ (2 * (x✝¹ / 3) + 1) -/ ring
lemma pld (c) : ContDiff ℝ 1 (pl c) := by unfold pl; /-> ⊢ ContDiff ℝ 1 fun r => ∑ i ∈ range 33, c i * r ^ i -/ fun_prop
lemma indb {f:Space→ℝ} (c:Continuous f) : Bd ((Bl 3.55).indicator f) := by
  obtain ⟨C,h⟩ := (isCompact_closedBall (0:Space) 3.55).exists_bound_of_continuousOn c.continuousOn
  --> C : ℝ;  h : ∀ x ∈ Metric.closedBall 0 3.55, ‖f x‖ ≤ C
  refine ⟨c.measurable.indicator measurableSet_ball,max C 0,fun x=>?_⟩
  --> x : Space  ⊢ ‖(Bl 3.55).indicator f x‖ ≤ max C 0
  unfold Set.indicator; split_ifs with a; exact le_max_of_le_left (h x (Metric.ball_subset_closedBall a)); /-> a : x ∉ Bl 3.55  ⊢ ‖0‖ ≤ max C 0 -/ simp
lemma odb (a k) : Bd ((Bl 3.55).indicator (od a k)) := by
  have := (pld (co (sn a))).continuous_deriv le_rfl
  --> this : Continuous (deriv (pl (co (sn a))))
  have b : Bd fun x:Space=>x k/‖x‖ := ⟨by fun_prop,1,fun x=>by rw [norm_div,norm_norm]; /-> x : Space  ⊢ ‖x.ofLp k‖ / ‖x‖ ≤ 1 -/ exact div_le_one_of_le₀ (PiLp.norm_apply_le x k) (norm_nonneg _)⟩
  convert ((indb (f:=fun x=>deriv (pl (co (sn a))) ‖x‖*oy a x) (by fun_prop)).mul b).add (indb (f:=fun x=>pl (co (sn a)) ‖x‖*oe a k) (by fun_prop)) using 1
  --> ⊢ (Bl 3.55).indicator (od a k) = fun x => (Bl 3.55).indicator (fun x => deriv (pl (co (sn a))) ‖x‖ * oy a x) x * (x.ofLp k / ‖x‖) + (Bl 3.55).indicator (fun x => pl (co (sn a)) ‖x‖ * (oe a).ofLp k) x
  ext x; unfold Set.indicator; /-> x : Space  ⊢ (if x ∈ Bl 3.55 then od a k x else 0) = (if x ∈ Bl 3.55 then … x else 0) * (x.ofLp k / ‖x‖) + if x ∈ Bl 3.55 then … x else 0 -/ split_ifs <;> simp [od]
lemma ETe : ∑ k,∑ a,∫ x in Bl 3.55,od a k x*od a k x=4*π*∑ n∈range 5,ET n := by
  have i (k a) : IntegrableOn (fun x=>od a k x*od a k x) (Bl 3.55) := IntegrableOn.congr_fun (((odb a k).mul (odb a k)).int (μ:=nu 3.55)) (fun x h=>by simp only [Set.indicator_of_mem h]) measurableSet_ball
  rw [← iss _ _ fun k _ a _=>i k a]
  --> ⊢ ∫ (x : Space) in Bl 3.55, ∑ i, ∑ j, od j i x * od j i x = 4 * π * ∑ n ∈ range 5, ET n
  simp only [ET,← ipw]; rw [← intervalIntegral.integral_finset_sum fun _ _=>by iint,← intervalIntegral.integral_const_mul]
  --> ⊢ … = ∫ (x : ℝ) in 0..3.55, 4 * π * ∑ i ∈ range 5, ∑ i_1 ∈ range 33, ∑ j ∈ range 33, co i i_1 * co i j * (↑i_1 * ↑j + ↑(i / 3) * (↑i_1 + ↑j + 3)) * x ^ (i_1 + j + 2 * (i / 3))
  refine polar (by norm_num) (integrable_finset_sum _ fun k _=>integrable_finset_sum _ fun a _=>i k a) _ fun r p _=>?_
  --> r : ℝ;  p : 0 < r;  x✝ : r < 3.55
  --> ⊢ r ^ 2 * ∫ (w : ↑Sp), ∑ i, ∑ i_1, od i_1 i (r • ↑w) * od i_1 i (r • ↑w) ∂sg = 4 * π * ∑ i ∈ range 5, ∑ i_1 ∈ range 33, ∑ j ∈ range 33, … * r ^ (i_1 + j + 2 * (i / 3))
  rw [← integral_const_mul,show ∀ v:ℝ,4*π*v=∫ _,v ∂sg by simp]; congr 1; ext w
  --> w : ↑Sp
  --> ⊢ r ^ 2 * ∑ i, ∑ i_1, od i_1 i (r • ↑w) * od i_1 i (r • ↑w) = ∑ i ∈ range 5, ∑ i_1 ∈ range 33, ∑ j ∈ range 33, co i i_1 * co i j * (↑i_1 * ↑j + ↑(i / 3) * (↑i_1 + ↑j + 3)) * r ^ (i_1 + j + 2 * (i / 3))
  have d (c) : r*deriv (pl c) r=pl (fun i=>i*c i) r := by
    rw [show deriv (pl c) r=_ from (HasDerivAt.fun_sum (u:=range 33) fun i _=>(hasDerivAt_pow i r).const_mul (c i)).deriv,mul_sum]
    --> ⊢ ∑ i ∈ range 33, r * (c i * (↑i * r ^ (i - 1))) = pl (fun i => ↑i * c i) r
    refine req fun i _=>?_; cases i <;> simp; /-> n✝ : ℕ;  x✝ : n✝ + 1 < 33  ⊢ r * (c (n✝ + 1) * ((↑n✝ + 1) * r ^ n✝)) = (↑n✝ + 1) * c (n✝ + 1) * r ^ (n✝ + 1) -/ ring
  trans ∑ n∈range 5,r^(2*(n/3))*((r*deriv (pl (co n)) r)*(r*deriv (pl (co n)) r)+(n/3:ℕ)*((r*deriv (pl (co n)) r)*pl (co n) r+pl (co n) r*(r*deriv (pl (co n)) r)+3*(pl (co n) r*pl (co n) r)))
  --> ⊢ … = ∑ n ∈ range 5, r ^ (2 * (n / 3)) * (r * deriv (pl (co n)) r * (r * deriv (pl (co n)) r) + ↑(n / 3) * (r * deriv (pl (co n)) r * pl (co n) r + pl (co n) r * (r * deriv (pl (co n)) r) + 3 * (pl (co n) r * pl (co n) r)))
  · simp only [od,spr _ p.le]
    --> ⊢ r ^ 2 * ∑ x, ∑ x_1, (deriv (pl (co (sn x_1))) r * oy x_1 (r • ↑w) * ((r • ↑w).ofLp x / r) + pl (co (sn x_1)) r * (oe x_1).ofLp x) * (deriv (pl (co (sn x_1))) r * oy x_1 (r • ↑w) * ((r • ↑w).ofLp x / r) + pl (co (sn x_1)) r * (oe x_1).ofLp x) = …
    simp [Fin.sum_univ_succ,sum_range_succ,oy,oa,oe,sn,inn,p.ne']
    linear_combination (r^2*(deriv (pl (co 0)) r^2+deriv (pl (co 1)) r^2+deriv (pl (co 2)) r^2)+r^4*(deriv (pl (co 3)) r^2+deriv (pl (co 4)) r^2)*(w.1 0^2+w.1 1^2+w.1 2^2+1)+2*r^3*(deriv (pl (co 3)) r*pl (co 3) r+deriv (pl (co 4)) r*pl (co 4) r))*ssq w
  --> ⊢ ∑ n ∈ range 5, r ^ (2 * (n / 3)) * (r * deriv (pl (co n)) r * (r * deriv (pl (co n)) r) + ↑(n / 3) * (r * deriv (pl (co n)) r * pl (co n) r + pl (co n) r * (r * deriv (pl (co n)) r) + 3 * (pl (co n) r * pl (co n) r))) = …
  · refine req fun n _=>?_
    --> n : ℕ;  x✝ : n < 5
    --> ⊢ … = ∑ i ∈ range 33, ∑ j ∈ range 33, co n i * co n j * (↑i * ↑j + ↑(n / 3) * (↑i + ↑j + 3)) * r ^ (i + j + 2 * (n / 3))
    simp only [d]; simp only [pl,sum_mul_sum]; simp only [mul_sum,← sum_add_distrib]; /-> ⊢ ∑ x ∈ range 33, ∑ i ∈ range 33, r ^ (2 * (n / 3)) * (↑x * co n x * r ^ x * (↑i * co n i * r ^ i) + ↑(n / 3) * (↑x * co n x * r ^ x * (co n i * r ^ i) + co n x * r ^ x * (↑i * co n i * r ^ i) + 3 * (co n x * r ^ x * (co n i * r ^ i)))) = … -/ exact req fun _ _=>req fun _ _=>by ring
def cut (A:Fin 13) (g:Space→ℝ) (y:Space) := (Bl 3.55).indicator g (y-NP A)
lemma NPn (A:Fin 13) : ‖NP A‖≤7.2 := by
  apply le_of_sq_le_sq _ (by norm_num); rw [nsq]; /-> ⊢ (NP ↑A).ofLp 0 ^ 2 + (NP ↑A).ofLp 1 ^ 2 + (NP ↑A).ofLp 2 ^ 2 ≤ 7.2 ^ 2 -/ fin_cases A <;> simp [NP,px,py,pz] <;> norm_num
lemma Cv.sh {F:ℕ→Space→ℝ} {f} (h:Cv volume F f) (c:Space) : Cv volume (fun m x=>F m (x-c)) fun x=>f (x-c) :=
  ⟨fun m=>(h.1 m).comp (by fun_prop),h.2.1.imp fun _ k m x=>k m _,(measurePreserving_sub_right volume c).quasiMeasurePreserving.ae h.2.2⟩
lemma oreg (A a) : Reg 11 (cut A (ob a)) fun k=>cut A (od a k) := by
  let f := pl (co (sn a))
  have sf : ContDiff ℝ (⊤:ℕ∞) f := by unfold f pl; /-> ⊢ ContDiff ℝ ↑⊤ fun r => ∑ i ∈ range 33, co (sn a) i * r ^ i -/ fun_prop
  have c0 := sf.continuous; have c1 := sf.continuous_deriv (by simp)
  --> c0 : Continuous f;  c1 : Continuous (deriv f)
  obtain ⟨p,hp⟩ : ∃ p:Polynomial ℝ,∀ r,f r=(r-3.55)*p.eval r := by
    obtain ⟨P,e⟩ : ∃ P:Polynomial ℝ,∀ r,P.eval r=f r := ⟨∑ i∈range 33,Polynomial.monomial i (co (sn a) i),by simp [Polynomial.eval_finset_sum,f,pl]⟩
    obtain ⟨p,h⟩ := Polynomial.dvd_iff_isRoot.2 ((e 3.55).trans (coz _))
    --> p : Polynomial ℝ;  h : P = (Polynomial.X - Polynomial.C 3.55) * p
    exact ⟨p,fun r=>by simp [← e,h]⟩
  let χ := smoothTransition
  have sχ : ContDiff ℝ (⊤:ℕ∞) χ := smoothTransition.contDiff
  have d0 (t) (h:t<0) : deriv χ t=0 := (Filter.EventuallyEq.deriv_eq (f:=fun _=>0) ((eventually_lt_nhds h).mono fun _ h=>smoothTransition.zero_of_nonpos h.le)).trans (deriv_const _ _)
  have d1 (t) (h:1<t) : deriv χ t=0 := (Filter.EventuallyEq.deriv_eq (f:=fun _=>1) ((eventually_gt_nhds h).mono fun _ h=>smoothTransition.one_of_one_le h.le)).trans (deriv_const _ _)
  obtain ⟨C,hC⟩ : ∃ C,∀ t,‖t*deriv χ t‖≤C := (continuous_id.mul (sχ.continuous_deriv (by simp))).bounded_above_of_compact_support (.intro (isCompact_Icc (a:=0) (b:=1)) fun t h=>by
    --> t : ℝ;  h : t ∉ Set.Icc 0 1  ⊢ (id * deriv χ) t = 0
    rw [Set.mem_Icc,not_and_or,not_le,not_le] at h; rcases h with h|h; simp [d0 t h]; /-> h : 1 < t -/ simp [d1 t h])
  let s (m:ℕ) (x:Space) := √(‖x‖^2+1/(m+1))
  let t (m:ℕ) (x) := (m+1)*(3.55-s m x)
  let F (m x) := χ (t m x)*f (s m x)*oy a x
  have sp (m x) : 0< s m x := by simp only [s]; /-> ⊢ 0 < √(‖x‖ ^ 2 + 1 / (↑m + 1)) -/ positivity
  have sl (m x) : ‖x‖≤ s m x := le_sqrt_of_sq_le (le_add_of_nonneg_right (by positivity))
  have ss (m) : ContDiff ℝ (⊤:ℕ∞) (s m) := ((contDiff_norm_sq ℝ).add contDiff_const).sqrt fun x=>by positivity
  have sF (m) : ContDiff ℝ (⊤:ℕ∞) (F m) := ((sχ.comp (contDiff_const.mul (contDiff_const.sub (ss m)))).mul (sf.comp (ss m))).mul (contDiff_const.add (contDiff_const.inner ℝ contDiff_id))
  have tn (m x) (h:3.55< s m x) : t m x<0 := mul_neg_of_pos_of_neg (by positivity) (sub_neg.2 h)
  have z (m x h) : χ (t m x)=0 := smoothTransition.zero_of_nonpos (tn m x h).le
  have key (k:Fin 3) (Φ:(ℝ×ℝ)×ℝ×ℝ×Space→ℝ) (c:Continuous Φ) (o:∀ v,Φ ((0,0),v)=0) : Cv volume (fun m x=>Φ ((χ (t m x),t m x*deriv χ (t m x)),s m x,x k/s m x,x)) ((Bl 3.55).indicator fun x=>Φ ((1,0),‖x‖,x k/‖x‖,x)) := by
    refine ⟨fun m=>?_,?_,?_⟩
    --> m : ℕ
    --> ⊢ Measurable ((fun m x => Φ ((χ (t m x), t m x * deriv χ (t m x)), s m x, x.ofLp k / s m x, x)) m)
    · have := sχ.continuous; have := sχ.continuous_deriv (by simp); simp only [t,s]; /-> this✝ : Continuous χ;  this : Continuous (deriv χ)  ⊢ Measurable fun x => Φ ((χ ((↑m + 1) * (3.55 - √(‖x‖ ^ 2 + 1 / (↑m + 1)))), (↑m + 1) * (3.55 - √(‖x‖ ^ 2 + 1 / (↑m + 1))) * deriv χ ((↑m + 1) * (3.55 - √(‖x‖ ^ 2 + 1 / (↑m + 1))))), √(‖x‖ ^ 2 + 1 / (↑m + 1)), x.ofLp k / √(‖x‖ ^ 2 + 1 / (↑m + 1)), x) -/ fun_prop
    --> ⊢ ∃ C, ∀ (m : ℕ) (x : Space), ‖… m x‖ ≤ C
    · obtain ⟨D,h⟩ := (((isCompact_Icc (a:=(0:ℝ)) (b:=1)).prod (isCompact_closedBall (0:ℝ) C)).prod ((isCompact_Icc (a:=(0:ℝ)) (b:=3.55)).prod ((isCompact_closedBall (0:ℝ) 1).prod (isCompact_closedBall (0:Space) 3.55)))).exists_bound_of_continuousOn c.continuousOn
      --> D : ℝ
      --> h : ∀ x ∈ (Set.Icc 0 1 ×ˢ Metric.closedBall 0 C) ×ˢ Set.Icc 0 3.55 ×ˢ Metric.closedBall 0 1 ×ˢ Metric.closedBall 0 3.55, ‖Φ x‖ ≤ D
      refine ⟨max D 0,fun m x=>?_⟩
      --> m : ℕ;  x : Space
      --> ⊢ ‖(fun m x => Φ ((χ (t m x), t m x * deriv χ (t m x)), s m x, x.ofLp k / s m x, x)) m x‖ ≤ max D 0
      rcases le_or_gt (s m x) 3.55 with l|l
      --> l : s m x ≤ 3.55
      · refine le_max_of_le_left (h _ ⟨⟨⟨smoothTransition.nonneg _,smoothTransition.le_one _⟩,mem_closedBall_zero_iff.2 (hC _)⟩,⟨(sp m x).le,l⟩,mem_closedBall_zero_iff.2 ?_,mem_closedBall_zero_iff.2 ((sl m x).trans l)⟩)
        --> ⊢ ‖((χ (t m x), t m x * deriv χ (t m x)), s m x, x.ofLp k / s m x, x).2.2.1‖ ≤ 1
        dsimp only; rw [norm_div]; /-> ⊢ ‖x.ofLp k‖ / ‖s m x‖ ≤ 1 -/ exact div_le_one_of_le₀ ((PiLp.norm_apply_le x k).trans ((sl m x).trans (le_abs_self _))) (norm_nonneg _)
      --> l : 3.55 < s m x
      · simp [z m x l,d0 _ (tn m x l),o]
    --> ⊢ ∀ᵐ (x : Space), Tendsto (fun x_1 => … x_1 x) atTop (𝓝 ((Bl 3.55).indicator (fun x => Φ ((1, 0), ‖x‖, x.ofLp k / ‖x‖, x)) x))
    filter_upwards [volume.ae_ne (0:Space),measure_eq_zero_iff_ae_notMem.1 (Measure.addHaar_sphere volume (0:Space) 3.55)] with x u v
    --> x : Space;  u : x ≠ 0;  v : x ∉ Metric.sphere 0 3.55
    --> ⊢ Tendsto (fun x_1 => Φ ((χ (t x_1 x), t x_1 x * deriv χ (t x_1 x)), s x_1 x, x.ofLp k / s x_1 x, x)) atTop …
    rw [mem_sphere_zero_iff_norm] at v
    --> v : ¬‖x‖ = 3.55
    rcases lt_or_gt_of_ne v with l|l
    --> l : ‖x‖ < 3.55
    · rw [Set.indicator_of_mem (mem_ball_zero_iff.2 l)]
      --> ⊢ Tendsto … atTop (𝓝 (Φ ((1, 0), ‖x‖, x.ofLp k / ‖x‖, x)))
      have S : Tendsto (s · x) atTop (𝓝 ‖x‖) := by simpa only [s,add_zero,sqrt_sq (norm_nonneg x)] using ((tendsto_one_div_add_atTop_nhds_zero_nat (𝕜:=ℝ)).const_add (‖x‖^(2:ℕ))).sqrt
      have T : Tendsto (t · x) atTop atTop := (tendsto_atTop_add_const_right _ (1:ℝ) tendsto_natCast_atTop_atTop).atTop_mul_pos (sub_pos.2 l) (S.const_sub _)
      refine (c.tendsto _).comp (.prodMk_nhds (tendsto_const_nhds.congr' ((T.eventually_gt_atTop 1).mono fun m h=>?_)) (S.prodMk_nhds ((tendsto_const_nhds.div S (norm_ne_zero_iff.2 u)).prodMk_nhds tendsto_const_nhds)))
      --> m : ℕ;  h : 1 < t m x  ⊢ (1, 0) = (fun x_1 => (χ (t x_1 x), t x_1 x * deriv χ (t x_1 x))) m
      simp [d1 _ h,show χ (t m x)=1 from smoothTransition.one_of_one_le h.le]
    --> l : 3.55 < ‖x‖
    · have L (m) := l.trans_le (sl m x)
      --> L : ∀ (m : ℕ), 3.55 < s m x
      simp [Set.indicator,l.not_gt,z _ x (L _),d0 _ (tn _ x (L _)),o]
  refine ⟨fun m x=>F m (x-NP A),fun m=>(sF m).comp (by fun_prop),fun m x h=>?_,Cv.sh (F:=F) ?_ _,fun k=>?_⟩
  --> m : ℕ;  x : Space;  h : 11 < ‖x‖  ⊢ (fun m x => F m (x - NP ↑A)) m x = 0
  · simp [F,z m (x-NP A) (by linarith only [sl m (x-NP A),norm_sub_norm_le x (NP A),NPn A,h])]
  --> ⊢ Cv volume F ((Bl 3.55).indicator (ob a))
  · have := key 0 (fun v=>v.1.1*f v.2.1*oy a v.2.2.2) (by fun_prop) (by simp)
    --> this : Cv volume (fun m x => ((χ (t m x), t m x * deriv χ (t m x)), s m x, x.ofLp 0 / s m x, x).1.1 * f ((χ (t m x), t m x * deriv χ (t m x)), s m x, x.ofLp 0 / s m x, x).2.1 * oy a ((χ (t m x), t m x * deriv χ (t m x)), s m x, x.ofLp 0 / s m x, x).2.2.2) ((Bl 3.55).indicator fun x => ((1, 0), ‖x‖, x.ofLp 0 / ‖x‖, x).1.1 * f ((1, 0), ‖x‖, x.ofLp 0 / ‖x‖, x).2.1 * oy a ((1, 0), ‖x‖, x.ofLp 0 / ‖x‖, x).2.2.2)
    simp only [one_mul] at this; /-> this : Cv volume (fun m x => χ (t m x) * f (s m x) * oy a x) ((Bl 3.55).indicator fun x => f ‖x‖ * oy a x) -/ exact this
  --> k : Fin 3
  --> ⊢ Cv volume (fun m x => (fderiv ℝ ((fun m x => F m (x - NP ↑A)) m) x) (ee k)) ((fun k => cut A (od a k)) k)
  simp only [fderiv_comp_sub]
  --> ⊢ Cv volume (fun m x => (fderiv ℝ (F m) (x - NP ↑A)) (ee k)) (cut A (od a k))
  refine Cv.sh (F:=fun m x=>fderiv ℝ (F m) x (ee k)) ?_ _
  --> ⊢ Cv volume (fun m x => (fderiv ℝ (F m) x) (ee k)) ((Bl 3.55).indicator (od a k))
  convert key k (fun v=>v.1.1*(deriv f v.2.1*oy a v.2.2.2*v.2.2.1+f v.2.1*oe a k)+v.1.2*p.eval v.2.1*oy a v.2.2.2*v.2.2.1) (by fun_prop) (by simp) using 1
  · ext m x
    --> m : ℕ;  x : Space  ⊢ (long)
    have S : HasFDerivAt (s m) ((1/(2*s m x)) • _) x := ((hasStrictFDerivAt_norm_sq x).hasFDerivAt.add_const (1/(m+1:ℝ))).sqrt (by positivity)
    --> S : HasFDerivAt (s m) ((1 / (2 * s m x)) • 2 • (innerSL ℝ) x) x  ⊢ (long)
    have D : HasFDerivAt (F m) _ x := (((sχ.differentiable (by simp) _).hasDerivAt.comp_hasFDerivAt x ((S.const_sub 3.55).const_mul (m+1:ℝ))).mul ((sf.differentiable (by simp) _).hasDerivAt.comp_hasFDerivAt x S)).mul ((innerSL ℝ (oe a)).hasFDerivAt.const_add (oa a))
    --> D : HasFDerivAt (F m) (((χ ∘ fun y => (↑m + 1) * (3.55 - s m y)) * f ∘ s m) x • (innerSL ℝ) (oe a) + oy a x • ((χ ∘ fun y => (↑m + 1) * (3.55 - s m y)) x • deriv f (s m x) • (1 / (2 * s m x)) • 2 • (innerSL ℝ) x + (f ∘ s m) x • deriv χ ((↑m + 1) * (3.55 - s m x)) • (↑m + 1) • -((1 / (2 * s m x)) • 2 • (innerSL ℝ) x))) x
    --> ⊢ (long)
    rw [D.fderiv]; simp [ee,EuclideanSpace.inner_single_right,t,oy,hp (s m x)]; ring
  · congr 1; ext x; /-> x : Space  ⊢ (long) -/ simp [od,f]
lemma cutm (A B f g y) : cut A f y*cut B g y=if A=B then cut A (fun x=>f x*g x) y else 0 := by
  split_ifs with h
  --> h : A = B  ⊢ cut A f y * cut B g y = cut A (fun x => f x * g x) y
  · subst h; /-> ⊢ cut A f y * cut A g y = cut A (fun x => f x * g x) y -/ simp only [cut,Set.indicator_mul]
  --> h : ¬A = B  ⊢ cut A f y * cut B g y = 0
  have := NPt A.2 B.2 (Fin.val_ne_of_ne h) y
  --> this : 7.1 ≤ ‖y - NP ↑A‖ + ‖y - NP ↑B‖
  simp only [cut,Set.indicator,mem_ball_zero_iff]; /-> ⊢ ((if ‖y - NP ↑A‖ < 3.55 then f (y - NP ↑A) else 0) * if ‖y - NP ↑B‖ < 3.55 then g (y - NP ↑B) else 0) = 0 -/ split_ifs <;> first | (exfalso; linarith) | simp
lemma cutw (A g) (w:Space→ℝ) : ∫ y,w y*cut A g y ∂nu 12=∫ x in Bl 3.55,w (x+NP A)*g x := by
  rw [setIntegral_eq_integral_of_forall_compl_eq_zero (s:=Bl 12),← integral_add_right_eq_self _ (NP A),← integral_indicator measurableSet_ball]
  --> ⊢ ∫ (x : Space), w (x + NP ↑A) * cut A g (x + NP ↑A) ∂volume = ∫ (x : Space), (Metric.ball 0 3.55).indicator (fun x => w (x + NP ↑A) * g x) x
  · simp [cut,Set.indicator]
  --> ⊢ ∀ x ∉ Bl 12, w x * cut A g x = 0
  intro y h; rw [cut,Set.indicator_of_notMem,mul_zero]
  --> y : Space;  h : y ∉ Bl 12  ⊢ y - NP ↑A ∉ Bl 3.55
  rw [mem_ball_zero_iff] at *; /-> h : ¬‖y‖ < 12  ⊢ ¬‖y - NP ↑A‖ < 3.55 -/ linarith [NPn A,norm_sub_norm_le y (NP A)]
lemma cuti (A g) : ∫ y,cut A g y ∂nu 12=∫ x in Bl 3.55,g x := by simpa using cutw A g fun _=>1
lemma cutb (A) {g} (c:Continuous g) : Bd (cut A g) := (indb c).comp (by fun_prop)
lemma cuts (A y) : ∑ a,cut A (fun x=>ob a x*ob a x) y=cut A (fun x=>rho ‖x‖) y := by
  unfold cut Set.indicator; /-> ⊢ (∑ a, if y - NP ↑A ∈ Bl 3.55 then (fun x => ob a x * ob a x) (y - NP ↑A) else 0) = if y - NP ↑A ∈ Bl 3.55 then (fun x => rho ‖x‖) (y - NP ↑A) else 0 -/ split_ifs <;> simp [rhoe]
lemma CDc (A f g) : CD 12 (cut A f) (cut A g)=CD 3.55 f g := by simp only [CD,cutw,add_sub_add_right_eq_sub]
lemma CDs {f g:Fin 9→Space→ℝ} (a:∀ i,Bd (f i)) (b:∀ i,Bd (g i)) : ∑ i,∑ j,CD 12 (f i) (g j)=CD 12 (fun y=>∑ i,f i y) (fun y=>∑ i,g i y) := by
  have I (i) : Integrable (fun x=>∫ y,1/‖y-x‖*f i y ∂nu 12) (nu 12) := (((a i).comp measurable_fst).im (sing (nu 12) 12 measurable_id)).integral_prod_right
  unfold CD; rw [← iss _ _ fun i _ j _=>(b j).im (I i)]; congr 1; ext x
  --> x : Space
  --> ⊢ ∑ i, ∑ j, (∫ (y : Space), 1 / ‖y - x‖ * f i y ∂nu 12) * g j x = (∫ (y : Space), 1 / ‖y - x‖ * (fun y => ∑ i, f i y) y ∂nu 12) * (fun y => ∑ i, g i y) x
  rw [← sum_mul_sum,← integral_finset_sum _ fun i _=>(a i).im (sing1 _ _)]; /-> ⊢ (∫ (a : Space), ∑ i, 1 / ‖a - x‖ * f i a ∂nu 12) * ∑ j, g j x = … -/ simp only [← mul_sum]
lemma far (H:Facts) {x:Space} (h:3.55≤‖x‖) : ∫ y in Bl 3.55,1/‖y-x‖*rho ‖y‖=9*(1/‖x‖) := by rw [newt0 rhoc h,rho9 H,mul_comm]
lemma att (H:Facts) (A B:Fin 13) : ∫ y,1/‖y-NP B‖*cut A (fun x=>rho ‖x‖) y ∂nu 12=(if A=B then 4*π*∑ n∈range 5,EV n else 0)+9*(1/‖NP A-NP B‖) := by
  rw [cutw]; split_ifs with h
  --> h : A = B
  --> ⊢ ∫ (x : Space) in Bl 3.55, 1 / ‖x + NP ↑A - NP ↑B‖ * rho ‖x‖ = 4 * π * ∑ n ∈ range 5, EV n + 9 * (1 / ‖NP ↑A - NP ↑B‖)
  · rw [← EVe]; /-> ⊢ … = (∫ (x : Space) in Bl 3.55, 1 / ‖x‖ * rho ‖x‖) + 9 * (1 / ‖NP ↑A - NP ↑B‖) -/ simp [h]
  --> h : ¬A = B
  --> ⊢ ∫ (x : Space) in Bl 3.55, 1 / ‖x + NP ↑A - NP ↑B‖ * rho ‖x‖ = 0 + 9 * (1 / ‖NP ↑A - NP ↑B‖)
  simp only [← sub_sub_eq_add_sub]; /-> ⊢ ∫ (x : Space) in Bl 3.55, 1 / ‖x - (NP ↑B - NP ↑A)‖ * rho ‖x‖ = 0 + 9 * (1 / ‖NP ↑A - NP ↑B‖) -/ rw [far H (by linarith [NPs B.2 A.2 (Fin.val_ne_of_ne h).symm]),norm_sub_rev,zero_add]
lemma har (H:Facts) (A B:Fin 13) : ∑ a,∑ b,CD 12 (cut A fun x=>ob a x*ob a x) (cut B fun x=>ob b x*ob b x)=(if A=B then 2*(16*π^2*∑ m∈range 5,∑ n∈range 5,EJ m n) else 0)+81*(1/‖NP A-NP B‖) := by
  rw [CDs (fun _=>cutb A (by fun_prop)) (fun _=>cutb B (by fun_prop))]; simp only [cuts]
  --> ⊢ (CD 12 (fun y => cut A (fun x => rho ‖x‖) y) fun y => cut B (fun x => rho ‖x‖) y) = …
  split_ifs with h
  --> h : A = B  ⊢ … = … + 81 * (1 / ‖NP ↑A - NP ↑B‖)
  · rw [h,CDc,EJe]; /-> ⊢ … = 2 * (16 * π ^ 2 * ∑ m ∈ range 5, ∑ n ∈ range 5, EJ m n) + 81 * (1 / ‖NP ↑B - NP ↑B‖) -/ simp
  --> h : ¬A = B  ⊢ … = 0 + 81 * (1 / ‖NP ↑A - NP ↑B‖)
  trans 9*∫ y,1/‖y-NP A‖*cut B (fun x=>rho ‖x‖) y ∂nu 12
  --> ⊢ … = 9 * ∫ (y : Space), 1 / ‖y - NP ↑A‖ * cut B (fun x => rho ‖x‖) y ∂nu 12
  · simp only [CD,cutw]; rw [← integral_const_mul]; refine setIntegral_congr_fun measurableSet_ball fun x hx=>?_
    --> x : Space;  hx : x ∈ Bl 3.55
    --> ⊢ (∫ (x_1 : Space) in Bl 3.55, 1 / ‖x_1 + NP ↑A - (x + NP ↑B)‖ * rho ‖x_1‖) * rho ‖x‖ = 9 * (1 / ‖x + NP ↑B - NP ↑A‖ * rho ‖x‖)
    have := NPt A.2 B.2 (Fin.val_ne_of_ne h) (x+NP B); rw [add_sub_cancel_right] at this
    --> this : 7.1 ≤ ‖x + NP ↑B - NP ↑A‖ + ‖x‖
    simp only [← sub_sub_eq_add_sub _ _ (NP A)]; /-> ⊢ (∫ (x_1 : Space) in Bl 3.55, 1 / ‖x_1 - (x + NP ↑B - NP ↑A)‖ * rho ‖x_1‖) * rho ‖x‖ = … -/ rw [far H (by linarith [mem_ball_zero_iff.1 hx]),mul_assoc]
  --> ⊢ 9 * ∫ (y : Space), 1 / ‖y - NP ↑A‖ * cut B (fun x => rho ‖x‖) y ∂nu 12 = 0 + 81 * (1 / ‖NP ↑A - NP ↑B‖)
  · rw [att H,if_neg (Ne.symm h),norm_sub_rev]; /-> ⊢ 9 * (0 + 9 * (1 / ‖NP ↑A - NP ↑B‖)) = 0 + 81 * (1 / ‖NP ↑A - NP ↑B‖) -/ ring
def ix : Fin 2×Fin 13×Fin 9≃Fin (233+1) := ((Equiv.refl _).prodCongr finProdFinEquiv).trans finProdFinEquiv
lemma ixs (p q) : ((ix p).1<117↔(ix q).1<117)↔p.1=q.1 := by
  have e (p) : (ix p).1=p.2.2.1+9*p.2.1.1+117*p.1.1 := rfl
  rw [e,e]; /-> ⊢ (↑p.2.2 + 9 * ↑p.2.1 + 117 * ↑p.1 < 117 ↔ ↑q.2.2 + 9 * ↑q.2.1 + 117 * ↑q.1 < 117) ↔ p.1 = q.1 -/ omega
lemma ixe (f:Fin (233+1)→ℝ) : ∑ i,f i=∑ s,∑ A,∑ a,f (ix (s,A,a)) := by rw [← ix.sum_comp]; /-> ⊢ ∑ i, f (ix i) = ∑ s, ∑ A, ∑ a, f (ix (s, A, a)) -/ simp only [Fintype.sum_prod_type]
lemma upper (H:Facts) : ∃ ψ,(molecule 234 117 nuclei).IsState ψ ∧ (molecule 234 117 nuclei).energy ψ< -6845.3199 := by
  let φ (i) := cut (ix.symm i).2.1 (ob (ix.symm i).2.2)
  refine upN (n:=233) (φ:=φ) (d:=fun i k=>cut (ix.symm i).2.1 (od (ix.symm i).2.2 k)) ?_ (fun _=>cutb _ (obc _)) (fun _ _=>(odb _ _).comp (by fun_prop)) (fun _=>oreg _ _) (VNi 12) (pote _ _) ?_
  --> ⊢ ON 117 12 φ
  · intro i j h
    --> i j : Fin (233 + 1);  h : ↑i < 117 ↔ ↑j < 117
    --> ⊢ ∫ (y : Space), φ i y * φ j y ∂nu 12 = if i = j then 1 else 0
    obtain ⟨⟨s,A,a⟩,rfl⟩:=ix.surjective i; obtain ⟨⟨t,B,b⟩,rfl⟩:=ix.surjective j
    --> s : Fin 2;  A : Fin 13;  a : Fin 9;  t : Fin 2;  B : Fin 13;  b : Fin 9
    --> h : ↑(ix (s, A, a)) < 117 ↔ ↑(ix (t, B, b)) < 117
    --> ⊢ ∫ (y : Space), φ (ix (s, A, a)) y * φ (ix (t, B, b)) y ∂nu 12 = if ix (s, A, a) = ix (t, B, b) then 1 else 0
    have h : s=t := (ixs _ _).1 h
    by_cases e:A=B <;> simp [φ,cutm,e,h,cuti,obo H]
  --> ⊢ (∑ k, ∑ a, ∫ (y : Space), cut (ix.symm a).2.1 (od (ix.symm a).2.2 k) y * cut (ix.symm a).2.1 (od (ix.symm a).2.2 k) y ∂nu 12) / 2 + (∑ a, ∑ b, PE 117 12 φ a b) / 2 - ∑ a, ∫ (y : Space), VN y * (φ a y * φ a y) ∂nu 12 + NR < -6845.3199
  have N : ∑ A:Fin 13,∑ B:Fin 13,1/‖NP A-NP B‖=NR/162 := by
    rw [half (fun A B:Fin 13=>1/‖NP A-NP B‖) (fun _ _=>by rw [norm_sub_rev]) (by simp),sum_comm]
    --> ⊢ (2 * ∑ y, ∑ x, if y < x then 1 / ‖NP ↑x - NP ↑y‖ else 0) = NR / 162
    simp only [NR,sum_range,mul_sum,sum_div]; refine sum_congr rfl fun A _=>sum_congr rfl fun B _=>?_
    --> A : Fin 13;  x✝¹ : A ∈ univ;  B : Fin 13;  x✝ : B ∈ univ
    --> ⊢ (2 * if A < B then 1 / ‖NP ↑B - NP ↑A‖ else 0) = (if ↑A < ↑B then 324 / √(dd ↑A ↑B) else 0) / 162
    rw [norm_sub_rev,NPd]; simp only [Fin.lt_def]; /-> ⊢ (2 * if ↑A < ↑B then 1 / √(dd ↑A ↑B) else 0) = (if ↑A < ↑B then 324 / √(dd ↑A ↑B) else 0) / 162 -/ split_ifs <;> ring
  have v (A) : ∑ a,∫ y,VN y*cut A (fun x=>ob a x*ob a x) y ∂nu 12=18*∑ B:Fin 13,∫ y,1/‖y-NP B‖*cut A (fun x=>rho ‖x‖) y ∂nu 12 := by
    rw [← integral_finset_sum _ fun _ _=>(cutb A (by fun_prop)).im (VNi _),← integral_finset_sum _ fun _ _=>(cutb A (by fun_prop)).im (sing1 _ _),← integral_const_mul]
    --> ⊢ ∫ (a : Space), ∑ i, VN a * cut A (fun x => ob i x * ob i x) a ∂nu 12 = ∫ (a : Space), 18 * ∑ i, 1 / ‖a - NP ↑i‖ * cut A (fun x => rho ‖x‖) a ∂nu 12
    simp only [← mul_sum,cuts,← sum_mul,VN,sum_range,mul_assoc]
  have p (s t A B) : ∑ a,∑ b,PE 117 12 φ (ix (s,A,a)) (ix (t,B,b))=((if A=B then 2*(16*π^2*∑ m∈range 5,∑ n∈range 5,EJ m n) else 0)+81*(1/‖NP A-NP B‖))-if A=B then if s=t then 2*(16*π^2*∑ m∈range 5,∑ n∈range 5,EX m n) else 0 else 0 := by
    simp only [PE,ixs,φ,Equiv.symm_apply_apply,cutm,if_true,sum_sub_distrib]
    --> ⊢ ((∑ x, ∑ x_1, CD 12 (fun y => cut A (fun x_2 => ob x x_2 * ob x x_2) y) fun y => cut B (fun x => ob x_1 x * ob x_1 x) y) - ∑ x, ∑ x_1, if s = t then CD 12 (fun y => if A = B then cut A (fun x_2 => ob x x_2 * ob x_1 x_2) y else 0) fun y => if B = A then cut B (fun x_2 => ob x_1 x_2 * ob x x_2) y else 0 else 0) = …
    rw [har H,← EXe]; congr 1
    --> ⊢ (∑ x, …) = if A = B then if s = t then ∑ a, ∑ b, CD 3.55 (fun x => ob a x * ob b x) fun x => ob a x * ob b x else 0 else 0
    by_cases a:A=B
    --> a : A = B
    · by_cases b:s=t <;> simp [a,b,CDc,mul_comm]
    --> a : ¬A = B
    · simp [a,CD]
  have P (s A) : ∑ a,∑ t,∑ B,∑ b,PE 117 12 φ (ix (s,A,a)) (ix (t,B,b))=∑ t,∑ B,∑ a,∑ b,PE 117 12 φ (ix (s,A,a)) (ix (t,B,b)) := by rw [sum_comm]; /-> ⊢ ∑ y, ∑ x, ∑ B, ∑ b, PE 117 12 φ (ix (s, A, x)) (ix (y, B, b)) = … -/ exact sum_congr rfl fun _ _=>sum_comm
  simp only [ixe]; simp only [P]; simp only [p]
  simp only [φ,Equiv.symm_apply_apply,cutm,if_true,v,att H,cuti]
  have F := H.2.2.2.2.2.2.2.2.2.2.2.2.2.1
  --> F : 13 * (4 * π * ∑ n ∈ range 5, (ET n - 36 * EV n) + 32 * π ^ 2 * ∑ m ∈ range 5, ∑ n ∈ range 5, (2 * EJ m n - EX m n)) ≤ -6845.32
  --> ⊢ (long)
  simp only [sum_sub_distrib,sum_add_distrib,Fintype.sum_ite_eq,sum_const,card_univ,Fintype.card_fin,nsmul_eq_mul,Nat.cast_ofNat,← mul_sum,N,ETe] at F ⊢
  --> F : 13 * (4 * π * (∑ x ∈ range 5, ET x - 36 * ∑ i ∈ range 5, EV i) + 32 * π ^ 2 * (2 * ∑ i ∈ range 5, ∑ i_1 ∈ range 5, EJ i i_1 - ∑ x ∈ range 5, ∑ x_1 ∈ range 5, EX x x_1)) ≤ -6845.32
  --> ⊢ 2 * (13 * (4 * π * ∑ n ∈ range 5, ET n)) / 2 + (2 * (13 * (2 * (2 * (16 * π ^ 2 * ∑ m ∈ range 5, ∑ n ∈ range 5, EJ m n)))) + 2 * (2 * (81 * (NR / 162))) - 2 * (13 * (2 * (16 * π ^ 2 * ∑ m ∈ range 5, ∑ n ∈ range 5, EX m n)))) / 2 - 2 * (18 * (13 * (4 * π * ∑ n ∈ range 5, EV n) + 9 * (NR / 162))) + NR < -6845.3199
  linarith only [F]
theorem main : Facts → Claim (-7170.8696) ∧ ¬Claim (-6845.3199) := by
  intro H
  --> H : Facts
  obtain ⟨ψ,s,e⟩:=upper H
  --> ψ : (Fin 234 → Space) → ℝ;  s : (molecule 234 117 nuclei).IsState ψ
  --> e : (molecule 234 117 nuclei).energy ψ < -6845.3199
  have l : (-7170.8696:ℝ)∈lowerBounds ((molecule 234 117 nuclei).energy '' {ψ|(molecule 234 117 nuclei).IsState ψ}) := by
    rintro _ ⟨f,h,rfl⟩
    --> f : (Fin 234 → Space) → ℝ;  h : f ∈ {ψ | (molecule 234 117 nuclei).IsState ψ}
    --> ⊢ -7170.8696 ≤ (molecule 234 117 nuclei).energy f
    exact H.2.2.2.2.2.2.2.2.2.2.2.1.trans (by simpa only [Nat.reduceAdd,Nat.cast_ofNat] using lower H (n:=233) h)
  exact ⟨le_csInf ⟨_,ψ,s,rfl⟩ l,not_le.2 ((csInf_le ⟨_,l⟩ ⟨ψ,s,rfl⟩).trans_lt e)⟩
```
